# Ohmic spin-boson model: bounds proved in Lean

## Problem

I want a rigorous lower bound on the ground-state energy of the ohmic spin-boson model, the standard model of a two-level system that tunnels while its surroundings damp it. The Hamiltonian is H = −(Δ/2) σˣ + Σₖ ωₖ a†ₖ aₖ + (σᶻ/2) Σₖ gₖ (aₖ + a†ₖ), in units of the highest frequency, with no limit on the number of bosons. There are N modes, with ωₖ = k/N for k = 1, …, N and gₖ² = 2α ωₖˢ/N, and I want the limit of large N, in which they form a continuum. Here Δ = 0.3, α = 0.4 and s = 1. The known value, from my own numerical calculation, is -0.273593.

## Result

The exact value is between -0.2735929568366801740625292637730808697983698 and -0.2735929568366801740625292637730808697963504. The bounds differ by 7.4e-39 of the size of the lower one. The known value quoted above is only approximate.

## The claim in Lean 4

```lean
import Mathlib

/-- The splitting of the two levels without the bath. -/
noncomputable def tunnelling : ℝ := 0.3

/-- The strength of the coupling to the bath. -/
noncomputable def dissipation : ℝ := 0.4

/-- The power of the frequency in the bath's spectral density. -/
noncomputable def exponent : ℝ := 1

/-- The frequency of one of the `N` modes. -/
noncomputable def frequency {N : ℕ} (k : Fin N) : ℝ := (k.val + 1) / N

/-- The coupling of that mode to the spin. -/
noncomputable def coupling {N : ℕ} (k : Fin N) : ℝ :=
  √(2 * dissipation * frequency k ^ exponent / N)

/-- A basis state says whether the spin is up, and gives the number of bosons in each mode. A
wavefunction is a finite combination of basis states. The Hamiltonian is real, so real amplitudes
are enough. -/
abbrev Wavefunction (N : ℕ) := Bool × (Fin N → ℕ) →₀ ℝ

noncomputable def normSquared {N : ℕ} (ψ : Wavefunction N) : ℝ :=
  ∑ s ∈ ψ.support, ψ s ^ 2

/-- The energy ⟨ψ, H ψ⟩. The last term counts each emission of a boson together with its reverse. -/
noncomputable def energy {N : ℕ} (ψ : Wavefunction N) : ℝ :=
  ∑ s ∈ ψ.support,
    let (up, n) := s
    ψ (up, n) * (-tunnelling / 2 * ψ (!up, n) + ∑ k, (frequency k * n k * ψ (up, n) +
      (if up then 1 else -1) * coupling k * √(n k + 1 : ℝ) * ψ (up, n + Pi.single k 1)))

/-- For every large enough number of modes, every state has energy at least `bound`. -/
def Claim (bound : ℝ) : Prop :=
  ∀ᶠ N : ℕ in Filter.atTop, ∀ ψ : Wavefunction N, bound * normSquared ψ ≤ energy ψ
```

## Numerical facts

These assertions were checked in ball arithmetic. The proof assumes them, as the proposition `Facts` about exact real numbers, with their definitions in the namespace `Numerics`. A body of `...` stands for an array in the certificate.

```python
bits = 256
delta = 0.3
alpha = 0.4
power = 1.0
modes = 96
maxseg = 5839
maxdim = 535
maxlev = 20
deficit = 0.000000000000000000000000000000000000000030202
surplus = 0.000000000000000000000000000000000000299159169
lower = -0.2735929568366801740625292637730808697983698
upper = -0.2735929568366801740625292637730808697963504
# ---- The two finite baths: u = 0 lies above the continuum (lower bound), u = 1 below it (upper bound).
def bathdata(u: Nat, kind: Nat, j: Nat, part: Nat) -> Real: ...
@table(2, 5, modes + 1)
def bath(u: Nat, kind: Nat, j: Nat) -> Real:
    return sum(bathdata(u, kind, j, part) for part in range(4))
def om(u: Nat, j: Nat) -> Real:
    return bath(u, 0, j)
def wt(u: Nat, j: Nat) -> Real:
    return bath(u, 1, j)
def const(u: Nat) -> Real:
    return bath(u, 4, 0)
def ref(u: Nat) -> Real:
    return bath(u, 4, 1)
@table(2, modes)
def lam(u: Nat, j: Nat) -> Real:
    return sqrt(2 * alpha * wt(u, j)) / (2 * om(u, j))
def shift(u: Nat) -> Real:
    return sum(om(u, j) * lam(u, j) ** 2 for j in range(modes))
def sign(u: Nat) -> Real:
    return real(1) if u == 0 else -1
def pole(u: Nat, kind: Nat, j: Nat) -> Real:
    return 2 * bath(u, kind, j) * (bath(u, kind, modes) + sum(0 if l == j else bath(u, kind, l) / (om(u, l) - om(u, j)) for l in range(modes)))
def miss1(u: Nat, j: Nat) -> Real:
    return sign(u) * wt(u, j) * ((power + 1) * (1 - om(u, j)) - om(u, j)) - pole(u, 2, j) + om(u, j) * pole(u, 3, j) - bath(u, 3, j) ** 2
def miss2(u: Nat, j: Nat) -> Real:
    return om(u, j) * bath(u, 3, j) ** 2 - bath(u, 2, j) ** 2 - sign(u) * wt(u, j) * om(u, j) * (1 - om(u, j))
assert all(all(0 < om(u, j) and 0 <= wt(u, j) and all(l == j or om(u, l) != om(u, j) for l in range(modes)) for j in range(modes))
           and bath(u, 3, modes) ** 2 <= sign(u) * power * const(u)
           and sum(abs(miss1(u, j)) / om(u, j) + abs(miss2(u, j)) / om(u, j) ** 2 + pole(u, 3, j) - sign(u) * (power + 1) * wt(u, j) for j in range(modes))
           <= sign(u) * (power * const(u) - 1) - bath(u, 2, modes) ** 2 for u in range(2))
def unit(i: Nat, j: Nat) -> Real:
    return real(1) if i == j else 0
# Row n of the displaced annihilation operator of mode k.
def brow(u: Nat, k: Nat, n: Nat, i: Nat) -> Real:
    return sqrt(real(n) + 1) * unit(i, n + 1) + lam(u, k) * unit(i, n)
# ---- Unpacking the tensors from data.npz. The proof treats size, lev, nseg, segment, ptr, cnt, sfam, row and val as arbitrary.
def size(k: Nat, p: Nat) -> Nat: ...
def lev(k: Nat) -> Nat: ...
def dim(k: Nat) -> Nat:
    return 1 + size(k, 0) + size(k, 1)
def wide(k: Nat) -> Nat:
    return max(size(k, 0), size(k, 1))
# A block is a dense integer matrix. Its fields are: first position, rows, first slot, first row, first scale, earlier block, family.
def block(g: Nat, field: Nat) -> Nat: ...
def blockid(k: Nat, n: Nat, q: Nat) -> Nat: ...
def firstblock(k: Nat) -> Nat: ...
def scale(j: Nat) -> Real: ...
def stencil(j: Nat, field: Nat) -> Nat: ...
def bias() -> Nat: ...
def cumulative(context: Nat, symbol: Nat) -> Nat: ...
def coded(j: Nat) -> Nat: ...
def words(j: Nat) -> Nat: ...
nblock = firstblock(modes)
npos = block(nblock, 0)
nslot = block(nblock, 2)
@table(64)
def bit(n: Nat) -> Nat:
    return 1 if n == 0 else 2 * bit(n - 1)
def findblock(field: Nat, t: Nat, g: Nat, n: Nat) -> Nat:
    return g if n == 0 else findblock(field, t, g + bit(n - 1) if block(min(g + bit(n - 1), nblock), field) <= t else g, n - 1)
@table(npos // 16)
def owner(j: Nat) -> Nat:
    return findblock(0, 16 * j, 0, 20)
@table(400, 8192)
def symbolof(context: Nat, r: Nat) -> Nat:
    return sum(1 if cumulative(context, j + 1) <= r else 0 for j in range(96))
# The bit length of each integer is coded by rANS, given a weighted mean of its neighbours' lengths.
def back(t: Nat, g: Nat, b: Nat, a: Nat, j: Nat) -> Nat:
    e = g if stencil(j, 1) == 0 else block(g, 5)
    return t - 1 - (block(e, 0) + (b - stencil(j, 0)) * block(e, 1) + (a + 1 - stencil(j, 2)))
@table(npos)
def state(t: Nat) -> Nat:
    g = owner(t // 16)
    b = (t - block(g, 0)) // block(g, 1)
    a = (t - block(g, 0)) % block(g, 1)
    mean = sum(stencil(7 * u + w, 3) * (0 if t == 0 else state(t - 1 - back(t, g, b, a, 7 * u + w)) % 128 if stencil(7 * u + w, 4) == 0 else 127 - state(t - 1 - back(t, g, b, a, 7 * u + w)) % 128) for u in range(3) for w in range(7))
    context = min((mean + 512 - bias()) // 64, 399)
    old = ((2 * 65536 + coded(0)) * 65536 + coded(1)) if t == 0 else state(t - 1) // 128
    symbol = symbolof(context, old % 8192)
    x = (cumulative(context, symbol + 1) - cumulative(context, symbol)) * (old % 4294967296 // 8192) + old % 8192 - cumulative(context, symbol)
    at = old // 4294967296
    return ((at + 1) * 4294967296 + x * 65536 + coded(at) if x < 65536 else at * 4294967296 + x) * 128 + symbol
# The number of nonzero integers before position t, times 2^32, plus the number of their bits.
@table(npos + 1)
def before(t: Nat) -> Nat:
    return 0 if t == 0 else before(t - 1) + state(t - 1) % 128 + min(state(t - 1) % 128, 1) * 4294967296
def findpos(j: Nat, t: Nat, n: Nat) -> Nat:
    return t if n == 0 else findpos(j, t + bit(n - 1) if before(min(t + bit(n - 1), npos)) // 4294967296 <= j else t, n - 1)
def chunk(p: Nat, n: Nat) -> Nat:
    return (words(p // 32) + words(p // 32 + 1) * 4294967296) // bit(p % 32) % bit(min(n, 32))
@table(before(npos) // 4294967296)
def row(j: Nat) -> Nat:
    t = findpos(j, 0, 27)
    g = owner(t // 16)
    return block(g, 3) + (t - block(g, 0)) % block(g, 1)
@table(before(npos) // 4294967296)
def val(j: Nat) -> Real:
    t = findpos(j, 0, 27)
    g = owner(t // 16)
    p = before(t) % 4294967296
    n = state(t) % 128 - 1
    v = scale(block(g, 4) + (t - block(g, 0)) // block(g, 1)) * (real(bit(n) + chunk(p + 1, n)) if n <= 32 else real(2) ** n + chunk(p + 1, n) + (chunk(p + 33, n - 32) + real(chunk(p + 65, n - 64)) * 4294967296) * 4294967296)
    return v if chunk(p, 1) == 0 else -v
# A slot is one column of a block, and the segments are the slots that aren't empty.
def edge(j: Nat, more: Nat) -> Nat:
    g = findblock(2, j, 0, 20)
    return before(block(g, 0) + (j + more - block(g, 2)) * block(g, 1)) // 4294967296
# The long segments are numbered first, and only they get a row in the table Y. rank counts the long and the short ones.
@table(nslot + 1)
def ranks(j: Nat) -> Nat:
    n = edge(j - 1, 1) - edge(j - 1, 0)
    return 0 if j == 0 else ranks(j - 1) + (1 if 12 < n or block(findblock(2, j - 1, 0, 20), 6) == 2 else 4294967296 * min(n, 1))
def rank(short: Nat, j: Nat) -> Nat:
    return ranks(j) // bit(32 * short) % 4294967296
def findslot(short: Nat, r: Nat, j: Nat, n: Nat) -> Nat:
    return j if n == 0 else findslot(short, r, j + bit(n - 1) if rank(short, min(j + bit(n - 1), nslot)) <= r else j, n - 1)
def base(short: Nat, k: Nat) -> Nat:
    return rank(short, block(firstblock(k), 2))
@table(modes)
def nlong(k: Nat) -> Nat:
    return base(0, k + 1) - base(0, k) + 1
def nseg(k: Nat) -> Nat:
    return nlong(k) + base(1, k + 1) - base(1, k)
def slot(k: Nat, i: Nat) -> Nat:
    return findslot(0, base(0, k) + i - 1, 0, 22) if i < nlong(k) else findslot(1, base(1, k) + i - nlong(k), 0, 22)
@table(modes, maxseg)
def ptr(k: Nat, i: Nat) -> Nat:
    return edge(slot(k, i), 0) if 0 < i and i < nseg(k) else 0
@table(modes, maxseg)
def cnt(k: Nat, i: Nat) -> Nat:
    return edge(slot(k, i), 1) - ptr(k, i) if 0 < i and i < nseg(k) else 0
@table(modes, maxseg)
def sfam(k: Nat, i: Nat) -> Nat:
    return block(findblock(2, slot(k, i), 0, 20), 6) if 0 < i and i < nseg(k) else 0
@table(modes, maxdim, maxlev)
def segment(k: Nat, b: Nat, n: Nat) -> Nat:
    q = 2 if b == 0 else 0 if b <= size(k + 1, 0) else 1
    g = blockid(k, n, q)
    j = block(g, 2) + (b - 1 - q * size(k + 1, 0))
    return (0 if g == 0 or block(g + 1, 2) <= j or ranks(j) == ranks(j + 1) else rank(0, j + 1) - base(0, k) if rank(0, j) < rank(0, j + 1)
            else nlong(k) + rank(1, j) - base(1, k))
# A segment's column within its family, times 1024, plus 4 times its level, plus its column's family.
@table(modes, maxseg)
def info(k: Nat, i: Nat) -> Nat:
    j = slot(k, i)
    g = findblock(2, j, 0, 20)
    return (j - block(g, 2)) * 1024 + block(g, 7) if 0 < i and i < nseg(k) else 2
# The products of two segments that are needed several times are kept in a table. This is its layout.
def kept(k: Nat) -> Nat: ...
def ordered(k: Nat, x: Nat, i: Nat, j: Nat) -> Nat:
    u = info(k, i)
    v = info(k, j)
    return v % 1024 // 4 - u % 1024 // 4 if u % 1024 // 4 != v % 1024 // 4 else (x + u + 1) % 2 if u % 4 != v % 4 else 1 - x if u <= v else x
def shelf(k: Nat, x: Nat, i: Nat, j: Nat) -> Nat:
    u = info(k, i) % 1024
    v = info(k, j) % 1024
    return 5 if 1 < x or kept(k) <= i or u % 4 == 2 or v % 4 == 2 else 0 if u == v else 1 + x if u + 4 == v else 3 + (v // 4 - u // 4)
def keyx(k: Nat, s: Nat, i: Nat, c: Nat) -> Nat:
    u = info(k, i)
    return min(u // 1024 - c, 1) if s == 0 else s - 1 if s < 3 else u % 2 if s == 3 else (u + u // 4 + 1) % 2
def keyj(k: Nat, s: Nat, i: Nat, c: Nat) -> Nat:
    u = info(k, i)
    q = (u + s // 3) % 2
    n = u % 1024 // 4 + min(s % 3, 1)
    return segment(k, 1 + q * size(k + 1, 0) + c, n) if u % 4 != 2 and c < size(k + 1, q) and n < maxlev else 0
# ---- The matrix product state. Bond k has the reference product state 0, then the even and the odd family.
# Level n of its state b at bond k + 1 is the sparse vector seg(k, b, n). Segment 0 is empty, and segment 1 is state 0.
def lo(k: Nat, p: Nat) -> Nat:
    return 1 if p == 0 else 1 + size(k, 0)
def fam(k: Nat, a: Nat) -> Nat:
    return 2 if a == 0 else 0 if a < 1 + size(k, 0) else 1
def seg(k: Nat, b: Nat, n: Nat) -> Nat:
    return segment(k, b, n) if n < lev(k) else 0
def total(k: Nat, i: Nat) -> Real:
    return sum(val(ptr(k, i) + t) for t in range(cnt(k, i)))
@table(modes, maxlev + 1)
def coh(k: Nat, n: Nat) -> Real:
    return total(k, seg(k, 0, n))
# lift(k, 0) and lift(k, 1) multiply the projector on the reference state before and after mode k.
def lifts(k: Nat, i: Nat) -> Real: ...
def lift(k: Nat, i: Nat) -> Real:
    return deficit if k == modes else lifts(k, i)
def band(u: Nat, k: Nat, m: Nat, i: Nat) -> Real:
    return om(u, k) * (lam(u, k) * sqrt(real(m)) if i == 0 else real(m) + lam(u, k) ** 2 if i == 1 else lam(u, k) * sqrt(real(m) + 1))
# Term 0 is V, terms 1-3 are h V, term 4 is the projectors' part, and terms 5-7 are h V for the other bath.
@table(modes, maxlev + 1, 8)
def coef(k: Nat, m: Nat, i: Nat) -> Real:
    return 1 if i == 0 else band(0, k, m, i - 1) if i < 4 else band(1, k, m, i - 5)
def term(k: Nat, b: Nat, m: Nat, i: Nat) -> Nat:
    return 1 if i == 4 else seg(k, b, m if i == 0 else m + i % 4 - 2)
# Rounding, which keeps the numbers short and exact. The proof doesn't depend on it.
@table(1024)
def two(n: Nat) -> Real:
    return real(2) ** n / real(2) ** 512
def digits(y: Real, n: Nat) -> Real:
    return 0 if n == 0 else digits(y, n - 1) if y < two(511 + n) else two(511 + n) + digits(y - two(511 + n), n - 1)
def width(y: Real, n: Nat, step: Nat) -> Nat:
    return n + 4 if step == 0 else width(y, n if y < two(512 + n + bit(step + 1)) else n + bit(step + 1), step - 1)
def floor(y: Real) -> Real:
    return digits(y, width(y, 0, 6))
def rounded(x: Real, e: Nat) -> Real:
    y = x * two(1024 - e) + 0.5001234567
    return (floor(y) if 0 < y else -1 - floor(-y)) * two(e)
def grade(k: Nat, kind: Nat, a: Nat) -> Nat: ...
# The factor in the Sherman-Morrison step, which lowers the lift.
def boost(k: Nat, t: Real) -> Real:
    return (lift(k, 1) - lift(k + 1, 0)) / (1 - (lift(k, 1) - lift(k + 1, 0)) * t)
def skip(k: Nat, x: Nat, i: Nat) -> Nat:
    return 1 + size(k, 0) if x == 3 and sfam(k, i) == 1 else 0
@table(modes, maxlev + 1, 8, 8)
def coefs(k: Nat, m: Nat, i: Nat, j: Nat) -> Real:
    return coef(k, m, i) * coef(k, m, j)
def stored(k: Nat, x: Nat, a: Nat, b: Nat, v: Real) -> Real:
    e = 660 if k == modes and x < 2 else grade(k, x // 2, a) + grade(k, x // 2, b)
    return rounded(v, e) + (dim(k) * two(e) if a == b else 0)
# X(0) and X(1) bound the inverse of the lifted Hamiltonian in each parity, X(2) the Gram matrix, and X(3) the energy.
def X0(x: Nat, a: Nat, b: Nat) -> Real:
    return rounded(1 / (lift(0, 0) - ref(0) - sign(x) * delta / 2), 312) + two(312) if x < 2 else 1 if x == 2 else rounded(-ref(1) - sign(a - 1) * delta / 2, 312) + two(312) if a == b else 0
# ---- Mode 0
def D0(i: Nat, r: Nat) -> Real:
    p = ptr(0, i)
    top = dim(0) - 1
    x = r // dim(0)
    a = min(r % dim(0) + skip(0, x, i), top)
    return sum(val(p + t) * X0(x, a, min(row(p + t), top)) for t in range(cnt(0, i)))
@table(nlong(0), 3 * dim(0) + wide(0) + 1)
def Y0(i: Nat, r: Nat) -> Real:
    return D0(i, r)
def B0(x: Nat, i: Nat, j: Nat) -> Real:
    p = ptr(0, i)
    top = dim(0) - 1
    r = x * dim(0)
    s = skip(0, x, j)
    n = nlong(0)
    return sum(val(p + t) * Y0(j, r + (min(row(p + t), top) - s)) if j < n else val(p + t) * D0(j, r + (min(row(p + t), top) - s)) for t in range(cnt(0, i)))
def C0(x: Nat, i: Nat, j: Nat) -> Real:
    return B0(x, i, j) if cnt(0, i) < cnt(0, j) else B0(x, j, i)
def M0(i: Nat, s: Nat, c: Nat) -> Real:
    return C0(keyx(0, s, i, c), i, keyj(0, s, i, c))
def N0(x: Nat, i: Nat, j: Nat) -> Real:
    s = shelf(0, x, i, j)
    c = info(0, j) // 1024
    return M0(i, s, c) if s < 5 and keyx(0, s, i, c) == x and keyj(0, s, i, c) == j else C0(x, i, j)
@table(dim(0 + 1), lev(0) + 1)
def K0(b: Nat, m: Nat) -> Real:
    return lift(0, 1) * coh(0, m) * sum(coh(0, n) * D0(seg(0, b, n), 2 * dim(0)) for n in range(lev(0) + 1)) - lift(0, 0) * D0(seg(0, b, m), 2 * dim(0))
def O0(x: Nat, m: Nat, i: Nat, j: Nat, b: Nat, c: Nat) -> Real:
    u = term(0, b, m, i)
    v = term(0, c, m, j)
    return 0 if u == 0 or v == 0 else ((coefs(0, m, i, j) if i != 4 and j != 4 else (K0(b, m) if i == 4 else coef(0, m, i)) * (K0(c, m) if j == 4 else coef(0, m, j)))
                                       * (N0(x, v, u) if ordered(0, x, u, v) == 0 else N0(x, u, v)))
def P0(x: Nat, i0: Nat, ni: Nat, j0: Nat, nj: Nat, b: Nat, c: Nat) -> Real:
    return sum(O0((x + t // nj // ni) % 2 if x < 2 else x, t // nj // ni, i0 + t // nj % ni, j0 + t % nj, b, c) for t in range((lev(0) + 1) * ni * nj))
@table(3, dim(0 + 1), dim(0 + 1) + 1)
def Q0(z: Nat, b: Nat, c: Nat) -> Real:
    return (P0(z, 0, 1, 0, 1, b, c - 1) if b < c else 0 if fam(0 + 1, b) != fam(0 + 1, c) else P0(2, 1, 3, 0, 1, b, c) if z == 0
            else P0(fam(0 + 1, b), 1, 4, 1, 4, b, c) + P0(2, 4, 1, 0, 1, b, c) if z == 1 else P0(3, 0, 1, 0, 1, b, c))
@table(dim(0 + 1) + wide(0 + 1), dim(0 + 1))
def A0(c: Nat, b: Nat) -> Real:
    e = min(lo(0 + 1, fam(0 + 1, b)) + (c - dim(0 + 1)), dim(0 + 1) - 1)
    return P0(fam(0 + 1, b), 1, 4, 0, 1, b, c) if c < dim(0 + 1) else Q0(1, max(b, e), min(b, e)) + Q0(0, max(b, e), min(b, e))
@table(2, wide(0 + 1), 2 * wide(0 + 1))
def R0(p: Nat, j: Nat, i: Nat) -> Real:
    n = size(0 + 1, p)
    b = lo(0 + 1, p) + j
    v = 0 if n <= j or i < j or n + j < i else (A0(dim(0 + 1) + i, b) if i < n else unit(i, n + j)) - sum(R0(p, 7 * w + t, j) * R0(p, 7 * w + t, i) if 7 * w + t < j else 0 for w in range((j + 6) // 7) for t in range(7))
    r = 0 if n <= j or i < j else v / R0(p, j, j) if j < i else sqrt(v + two(2 * grade(0 + 1, 1, b)))
    return rounded(r, grade(0 + 1, 1, b) + grade(0 + 1, 1, b + i - j) - 8) if j <= i and i < n else r
@table(2, wide(0 + 1), wide(0 + 1))
def L0(p: Nat, j: Nat, t: Nat) -> Real:
    return rounded(R0(p, j, size(0 + 1, p) + t), grade(0 + 1, 1, lo(0 + 1, p) + j) + grade(0 + 1, 1, 0) - 8) if t <= j and j < size(0 + 1, p) else 0
@table(2, dim(0 + 1) + wide(0 + 1), wide(0 + 1))
def F0(p: Nat, c: Nat, j: Nat) -> Real:
    l = lo(0 + 1, p)
    return sum(L0(p, j, t) * A0(c, l + t) for t in range(j + 1)) if j < size(0 + 1, p) else 0
@table(dim(0 + 1), dim(0 + 1) + 1)
def S0(b: Nat, c: Nat) -> Real:
    p = 0 if b < c else 1
    e = c - 1 if b < c else c
    return Q0(p, min(b, e), max(b, e) + 1) - sum(F0(p, b, j) * F0(p, e, j) for j in range(size(0 + 1, p)))
def T0(x: Nat, b: Nat, c: Nat) -> Real:
    return (S0(min(b, c), max(b, c) + 1) if x == 0 else S0(max(b, c), min(b, c)) if x == 1 else Q0(2, min(b, c), max(b, c) + 1) if x == 2
            else Q0(2, max(b, c), min(b, c)) + (Q0(0, max(b, c), min(b, c)) if 0 + 1 < modes else P0(2, 5, 3, 0, 1, b, c)))
@table(2, dim(0 + 1), dim(0 + 1) + 1)
def Z0(y: Nat, b: Nat, c: Nat) -> Real:
    x = 2 * y if b < c else 2 * y + 1
    e = c - 1 if b < c else c
    return stored(0 + 1, x, b, e, T0(x, b, e) + boost(0, T0(x, 0, 0)) * T0(x, 0, b) * T0(x, 0, e) if y == 0 else T0(x, b, e))
def X1(x: Nat, b: Nat, c: Nat) -> Real:
    return Z0(x // 2, min(b, c), max(b, c) + 1) if x % 2 == 0 else Z0(x // 2, max(b, c), min(b, c))
# ---- Mode 1
def D1(i: Nat, r: Nat) -> Real:
    p = ptr(1, i)
    top = dim(1) - 1
    x = r // dim(1)
    a = min(r % dim(1) + skip(1, x, i), top)
    return sum(val(p + t) * X1(x, a, min(row(p + t), top)) for t in range(cnt(1, i)))
@table(nlong(1), 3 * dim(1) + wide(1) + 1)
def Y1(i: Nat, r: Nat) -> Real:
    return D1(i, r)
def B1(x: Nat, i: Nat, j: Nat) -> Real:
    p = ptr(1, i)
    top = dim(1) - 1
    r = x * dim(1)
    s = skip(1, x, j)
    n = nlong(1)
    return sum(val(p + t) * Y1(j, r + (min(row(p + t), top) - s)) if j < n else val(p + t) * D1(j, r + (min(row(p + t), top) - s)) for t in range(cnt(1, i)))
def C1(x: Nat, i: Nat, j: Nat) -> Real:
    return B1(x, i, j) if cnt(1, i) < cnt(1, j) else B1(x, j, i)
@table(kept(1), 5, wide(1 + 1))
def M1(i: Nat, s: Nat, c: Nat) -> Real:
    return C1(keyx(1, s, i, c), i, keyj(1, s, i, c))
# Left out here: 96 repetitive lines, which define N1, K1, O1, P1, Q1, A1, R1, L1, F1, S1, T1, Z1 and more.

@table(2, wide(2 + 1), 2 * wide(2 + 1))
def R2(p: Nat, j: Nat, i: Nat) -> Real:
    n = size(2 + 1, p)
    b = lo(2 + 1, p) + j
    v = 0 if n <= j or i < j or n + j < i else (A2(dim(2 + 1) + i, b) if i < n else unit(i, n + j)) - sum(R2(p, 49 * u + 7 * w + t, j) * R2(p, 49 * u + 7 * w + t, i) if 49 * u + 7 * w + t < j else 0 for u in range((j + 48) // 49) for w in range(7) for t in range(7 if i < n + 49 * u + 7 * w + 7 and 49 * u + 7 * w < j else 0))
    r = 0 if n <= j or i < j else v / R2(p, j, j) if j < i else sqrt(v + two(2 * grade(2 + 1, 1, b)))
    return rounded(r, grade(2 + 1, 1, b) + grade(2 + 1, 1, b + i - j) - 8) if j <= i and i < n else r
# Left out here: 5432 repetitive lines, which define L2, F2, S2, T2, Z2, X3, D3, Y3, B3, C3, M3, N3 and more.

@table(2, wide(76 + 1), 2 * wide(76 + 1))
def R76(p: Nat, j: Nat, i: Nat) -> Real:
    n = size(76 + 1, p)
    b = lo(76 + 1, p) + j
    v = 0 if n <= j or i < j or n + j < i else (A76(dim(76 + 1) + i, b) if i < n else unit(i, n + j)) - sum(R76(p, t, j) * R76(p, t, i) if t < j else 0 for t in range(j))
    r = 0 if n <= j or i < j else v / R76(p, j, j) if j < i else sqrt(v + two(2 * grade(76 + 1, 1, b)))
    return rounded(r, grade(76 + 1, 1, b) + grade(76 + 1, 1, b + i - j) - 8) if j <= i and i < n else r
# Left out here: 1390 repetitive lines, which define L76, F76, S76, T76, Z76, X77, D77, Y77, B77, C77, M77, N77 and more.

# ---- The checks
def X(k: Nat, x: Nat, a: Nat, b: Nat) -> Real:
    return ((((((X0(x, a, b) if k < 1 else (X1(x, a, b) if k < 2 else X2(x, a, b))) if k < 3 else (X3(x, a, b) if k < 4 else (X4(x, a, b) if k < 5 else X5(x, a, b)))) if k < 6 else ((X6(x, a, b) if k < 7 else (X7(x, a, b) if k < 8 else X8(x, a, b))) if k < 9 else (X9(x, a, b) if k < 10 else (X10(x, a, b) if k < 11 else X11(x, a, b))))) if k < 12 else (((X12(x, a, b) if k < 13 else (X13(x, a, b) if k < 14 else X14(x, a, b))) if k < 15 else (X15(x, a, b) if k < 16 else (X16(x, a, b) if k < 17 else X17(x, a, b)))) if k < 18 else ((X18(x, a, b) if k < 19 else (X19(x, a, b) if k < 20 else X20(x, a, b))) if k < 21 else (X21(x, a, b) if k < 22 else (X22(x, a, b) if k < 23 else X23(x, a, b)))))) if k < 24 else ((((X24(x, a, b) if k < 25 else (X25(x, a, b) if k < 26 else X26(x, a, b))) if k < 27 else (X27(x, a, b) if k < 28 else (X28(x, a, b) if k < 29 else X29(x, a, b)))) if k < 30 else ((X30(x, a, b) if k < 31 else (X31(x, a, b) if k < 32 else X32(x, a, b))) if k < 33 else (X33(x, a, b) if k < 34 else (X34(x, a, b) if k < 35 else X35(x, a, b))))) if k < 36 else (((X36(x, a, b) if k < 37 else (X37(x, a, b) if k < 38 else X38(x, a, b))) if k < 39 else (X39(x, a, b) if k < 40 else (X40(x, a, b) if k < 41 else X41(x, a, b)))) if k < 42 else ((X42(x, a, b) if k < 43 else (X43(x, a, b) if k < 44 else X44(x, a, b))) if k < 45 else (X45(x, a, b) if k < 46 else (X46(x, a, b) if k < 47 else X47(x, a, b))))))) if k < 48 else (((((X48(x, a, b) if k < 49 else (X49(x, a, b) if k < 50 else X50(x, a, b))) if k < 51 else (X51(x, a, b) if k < 52 else (X52(x, a, b) if k < 53 else X53(x, a, b)))) if k < 54 else ((X54(x, a, b) if k < 55 else (X55(x, a, b) if k < 56 else X56(x, a, b))) if k < 57 else (X57(x, a, b) if k < 58 else (X58(x, a, b) if k < 59 else X59(x, a, b))))) if k < 60 else (((X60(x, a, b) if k < 61 else (X61(x, a, b) if k < 62 else X62(x, a, b))) if k < 63 else (X63(x, a, b) if k < 64 else (X64(x, a, b) if k < 65 else X65(x, a, b)))) if k < 66 else ((X66(x, a, b) if k < 67 else (X67(x, a, b) if k < 68 else X68(x, a, b))) if k < 69 else (X69(x, a, b) if k < 70 else (X70(x, a, b) if k < 71 else X71(x, a, b)))))) if k < 72 else ((((X72(x, a, b) if k < 73 else (X73(x, a, b) if k < 74 else X74(x, a, b))) if k < 75 else (X75(x, a, b) if k < 76 else (X76(x, a, b) if k < 77 else X77(x, a, b)))) if k < 78 else ((X78(x, a, b) if k < 79 else (X79(x, a, b) if k < 80 else X80(x, a, b))) if k < 81 else (X81(x, a, b) if k < 82 else (X82(x, a, b) if k < 83 else X83(x, a, b))))) if k < 84 else (((X84(x, a, b) if k < 85 else (X85(x, a, b) if k < 86 else X86(x, a, b))) if k < 87 else (X87(x, a, b) if k < 88 else (X88(x, a, b) if k < 89 else X89(x, a, b)))) if k < 90 else ((X90(x, a, b) if k < 91 else (X91(x, a, b) if k < 92 else X92(x, a, b))) if k < 93 else ((X93(x, a, b) if k < 94 else X94(x, a, b)) if k < 95 else (X95(x, a, b) if k < 96 else X96(x, a, b))))))))
def T(k: Nat, x: Nat, a: Nat, b: Nat) -> Real:
    return ((((((T0(x, a, b) if k < 1 else (T1(x, a, b) if k < 2 else T2(x, a, b))) if k < 3 else (T3(x, a, b) if k < 4 else (T4(x, a, b) if k < 5 else T5(x, a, b)))) if k < 6 else ((T6(x, a, b) if k < 7 else (T7(x, a, b) if k < 8 else T8(x, a, b))) if k < 9 else (T9(x, a, b) if k < 10 else (T10(x, a, b) if k < 11 else T11(x, a, b))))) if k < 12 else (((T12(x, a, b) if k < 13 else (T13(x, a, b) if k < 14 else T14(x, a, b))) if k < 15 else (T15(x, a, b) if k < 16 else (T16(x, a, b) if k < 17 else T17(x, a, b)))) if k < 18 else ((T18(x, a, b) if k < 19 else (T19(x, a, b) if k < 20 else T20(x, a, b))) if k < 21 else (T21(x, a, b) if k < 22 else (T22(x, a, b) if k < 23 else T23(x, a, b)))))) if k < 24 else ((((T24(x, a, b) if k < 25 else (T25(x, a, b) if k < 26 else T26(x, a, b))) if k < 27 else (T27(x, a, b) if k < 28 else (T28(x, a, b) if k < 29 else T29(x, a, b)))) if k < 30 else ((T30(x, a, b) if k < 31 else (T31(x, a, b) if k < 32 else T32(x, a, b))) if k < 33 else (T33(x, a, b) if k < 34 else (T34(x, a, b) if k < 35 else T35(x, a, b))))) if k < 36 else (((T36(x, a, b) if k < 37 else (T37(x, a, b) if k < 38 else T38(x, a, b))) if k < 39 else (T39(x, a, b) if k < 40 else (T40(x, a, b) if k < 41 else T41(x, a, b)))) if k < 42 else ((T42(x, a, b) if k < 43 else (T43(x, a, b) if k < 44 else T44(x, a, b))) if k < 45 else (T45(x, a, b) if k < 46 else (T46(x, a, b) if k < 47 else T47(x, a, b))))))) if k < 48 else (((((T48(x, a, b) if k < 49 else (T49(x, a, b) if k < 50 else T50(x, a, b))) if k < 51 else (T51(x, a, b) if k < 52 else (T52(x, a, b) if k < 53 else T53(x, a, b)))) if k < 54 else ((T54(x, a, b) if k < 55 else (T55(x, a, b) if k < 56 else T56(x, a, b))) if k < 57 else (T57(x, a, b) if k < 58 else (T58(x, a, b) if k < 59 else T59(x, a, b))))) if k < 60 else (((T60(x, a, b) if k < 61 else (T61(x, a, b) if k < 62 else T62(x, a, b))) if k < 63 else (T63(x, a, b) if k < 64 else (T64(x, a, b) if k < 65 else T65(x, a, b)))) if k < 66 else ((T66(x, a, b) if k < 67 else (T67(x, a, b) if k < 68 else T68(x, a, b))) if k < 69 else (T69(x, a, b) if k < 70 else (T70(x, a, b) if k < 71 else T71(x, a, b)))))) if k < 72 else ((((T72(x, a, b) if k < 73 else (T73(x, a, b) if k < 74 else T74(x, a, b))) if k < 75 else (T75(x, a, b) if k < 76 else (T76(x, a, b) if k < 77 else T77(x, a, b)))) if k < 78 else ((T78(x, a, b) if k < 79 else (T79(x, a, b) if k < 80 else T80(x, a, b))) if k < 81 else (T81(x, a, b) if k < 82 else (T82(x, a, b) if k < 83 else T83(x, a, b))))) if k < 84 else (((T84(x, a, b) if k < 85 else (T85(x, a, b) if k < 86 else T86(x, a, b))) if k < 87 else (T87(x, a, b) if k < 88 else (T88(x, a, b) if k < 89 else T89(x, a, b)))) if k < 90 else ((T90(x, a, b) if k < 91 else (T91(x, a, b) if k < 92 else T92(x, a, b))) if k < 93 else (T93(x, a, b) if k < 94 else (T94(x, a, b) if k < 95 else T95(x, a, b))))))))
def L(k: Nat, x: Nat, a: Nat, b: Nat) -> Real:
    return ((((((L0(x, a, b) if k < 1 else (L1(x, a, b) if k < 2 else L2(x, a, b))) if k < 3 else (L3(x, a, b) if k < 4 else (L4(x, a, b) if k < 5 else L5(x, a, b)))) if k < 6 else ((L6(x, a, b) if k < 7 else (L7(x, a, b) if k < 8 else L8(x, a, b))) if k < 9 else (L9(x, a, b) if k < 10 else (L10(x, a, b) if k < 11 else L11(x, a, b))))) if k < 12 else (((L12(x, a, b) if k < 13 else (L13(x, a, b) if k < 14 else L14(x, a, b))) if k < 15 else (L15(x, a, b) if k < 16 else (L16(x, a, b) if k < 17 else L17(x, a, b)))) if k < 18 else ((L18(x, a, b) if k < 19 else (L19(x, a, b) if k < 20 else L20(x, a, b))) if k < 21 else (L21(x, a, b) if k < 22 else (L22(x, a, b) if k < 23 else L23(x, a, b)))))) if k < 24 else ((((L24(x, a, b) if k < 25 else (L25(x, a, b) if k < 26 else L26(x, a, b))) if k < 27 else (L27(x, a, b) if k < 28 else (L28(x, a, b) if k < 29 else L29(x, a, b)))) if k < 30 else ((L30(x, a, b) if k < 31 else (L31(x, a, b) if k < 32 else L32(x, a, b))) if k < 33 else (L33(x, a, b) if k < 34 else (L34(x, a, b) if k < 35 else L35(x, a, b))))) if k < 36 else (((L36(x, a, b) if k < 37 else (L37(x, a, b) if k < 38 else L38(x, a, b))) if k < 39 else (L39(x, a, b) if k < 40 else (L40(x, a, b) if k < 41 else L41(x, a, b)))) if k < 42 else ((L42(x, a, b) if k < 43 else (L43(x, a, b) if k < 44 else L44(x, a, b))) if k < 45 else (L45(x, a, b) if k < 46 else (L46(x, a, b) if k < 47 else L47(x, a, b))))))) if k < 48 else (((((L48(x, a, b) if k < 49 else (L49(x, a, b) if k < 50 else L50(x, a, b))) if k < 51 else (L51(x, a, b) if k < 52 else (L52(x, a, b) if k < 53 else L53(x, a, b)))) if k < 54 else ((L54(x, a, b) if k < 55 else (L55(x, a, b) if k < 56 else L56(x, a, b))) if k < 57 else (L57(x, a, b) if k < 58 else (L58(x, a, b) if k < 59 else L59(x, a, b))))) if k < 60 else (((L60(x, a, b) if k < 61 else (L61(x, a, b) if k < 62 else L62(x, a, b))) if k < 63 else (L63(x, a, b) if k < 64 else (L64(x, a, b) if k < 65 else L65(x, a, b)))) if k < 66 else ((L66(x, a, b) if k < 67 else (L67(x, a, b) if k < 68 else L68(x, a, b))) if k < 69 else (L69(x, a, b) if k < 70 else (L70(x, a, b) if k < 71 else L71(x, a, b)))))) if k < 72 else ((((L72(x, a, b) if k < 73 else (L73(x, a, b) if k < 74 else L74(x, a, b))) if k < 75 else (L75(x, a, b) if k < 76 else (L76(x, a, b) if k < 77 else L77(x, a, b)))) if k < 78 else ((L78(x, a, b) if k < 79 else (L79(x, a, b) if k < 80 else L80(x, a, b))) if k < 81 else (L81(x, a, b) if k < 82 else (L82(x, a, b) if k < 83 else L83(x, a, b))))) if k < 84 else (((L84(x, a, b) if k < 85 else (L85(x, a, b) if k < 86 else L86(x, a, b))) if k < 87 else (L87(x, a, b) if k < 88 else (L88(x, a, b) if k < 89 else L89(x, a, b)))) if k < 90 else ((L90(x, a, b) if k < 91 else (L91(x, a, b) if k < 92 else L92(x, a, b))) if k < 93 else (L93(x, a, b) if k < 94 else (L94(x, a, b) if k < 95 else L95(x, a, b))))))))
def F(k: Nat, x: Nat, a: Nat, b: Nat) -> Real:
    return ((((((F0(x, a, b) if k < 1 else (F1(x, a, b) if k < 2 else F2(x, a, b))) if k < 3 else (F3(x, a, b) if k < 4 else (F4(x, a, b) if k < 5 else F5(x, a, b)))) if k < 6 else ((F6(x, a, b) if k < 7 else (F7(x, a, b) if k < 8 else F8(x, a, b))) if k < 9 else (F9(x, a, b) if k < 10 else (F10(x, a, b) if k < 11 else F11(x, a, b))))) if k < 12 else (((F12(x, a, b) if k < 13 else (F13(x, a, b) if k < 14 else F14(x, a, b))) if k < 15 else (F15(x, a, b) if k < 16 else (F16(x, a, b) if k < 17 else F17(x, a, b)))) if k < 18 else ((F18(x, a, b) if k < 19 else (F19(x, a, b) if k < 20 else F20(x, a, b))) if k < 21 else (F21(x, a, b) if k < 22 else (F22(x, a, b) if k < 23 else F23(x, a, b)))))) if k < 24 else ((((F24(x, a, b) if k < 25 else (F25(x, a, b) if k < 26 else F26(x, a, b))) if k < 27 else (F27(x, a, b) if k < 28 else (F28(x, a, b) if k < 29 else F29(x, a, b)))) if k < 30 else ((F30(x, a, b) if k < 31 else (F31(x, a, b) if k < 32 else F32(x, a, b))) if k < 33 else (F33(x, a, b) if k < 34 else (F34(x, a, b) if k < 35 else F35(x, a, b))))) if k < 36 else (((F36(x, a, b) if k < 37 else (F37(x, a, b) if k < 38 else F38(x, a, b))) if k < 39 else (F39(x, a, b) if k < 40 else (F40(x, a, b) if k < 41 else F41(x, a, b)))) if k < 42 else ((F42(x, a, b) if k < 43 else (F43(x, a, b) if k < 44 else F44(x, a, b))) if k < 45 else (F45(x, a, b) if k < 46 else (F46(x, a, b) if k < 47 else F47(x, a, b))))))) if k < 48 else (((((F48(x, a, b) if k < 49 else (F49(x, a, b) if k < 50 else F50(x, a, b))) if k < 51 else (F51(x, a, b) if k < 52 else (F52(x, a, b) if k < 53 else F53(x, a, b)))) if k < 54 else ((F54(x, a, b) if k < 55 else (F55(x, a, b) if k < 56 else F56(x, a, b))) if k < 57 else (F57(x, a, b) if k < 58 else (F58(x, a, b) if k < 59 else F59(x, a, b))))) if k < 60 else (((F60(x, a, b) if k < 61 else (F61(x, a, b) if k < 62 else F62(x, a, b))) if k < 63 else (F63(x, a, b) if k < 64 else (F64(x, a, b) if k < 65 else F65(x, a, b)))) if k < 66 else ((F66(x, a, b) if k < 67 else (F67(x, a, b) if k < 68 else F68(x, a, b))) if k < 69 else (F69(x, a, b) if k < 70 else (F70(x, a, b) if k < 71 else F71(x, a, b)))))) if k < 72 else ((((F72(x, a, b) if k < 73 else (F73(x, a, b) if k < 74 else F74(x, a, b))) if k < 75 else (F75(x, a, b) if k < 76 else (F76(x, a, b) if k < 77 else F77(x, a, b)))) if k < 78 else ((F78(x, a, b) if k < 79 else (F79(x, a, b) if k < 80 else F80(x, a, b))) if k < 81 else (F81(x, a, b) if k < 82 else (F82(x, a, b) if k < 83 else F83(x, a, b))))) if k < 84 else (((F84(x, a, b) if k < 85 else (F85(x, a, b) if k < 86 else F86(x, a, b))) if k < 87 else (F87(x, a, b) if k < 88 else (F88(x, a, b) if k < 89 else F89(x, a, b)))) if k < 90 else ((F90(x, a, b) if k < 91 else (F91(x, a, b) if k < 92 else F92(x, a, b))) if k < 93 else (F93(x, a, b) if k < 94 else (F94(x, a, b) if k < 95 else F95(x, a, b))))))))
needed = show(lift(modes - 1, 1) - 1 / T(modes - 1, 0, 0, 0))
reached = show(X(modes, 3, 1, 1) / X(modes, 2, 1, 1))
assert all(1 < nseg(k) and cnt(k, 0) == 0 and sfam(k, 1) == 2 and total(k, 1) == 1
           and all(fam(k, min(row(ptr(k, i) + t), dim(k) - 1)) == sfam(k, i) for i in range(nseg(k)) for t in range(cnt(k, i)))
           and all(seg(k, b, n) == 0 or (seg(k, b, n) < nseg(k) and sfam(k, seg(k, b, n)) == (2 if b == 0 else (fam(k + 1, b) + n) % 2)) for b in range(dim(k + 1)) for n in range(lev(k)))
           and (k + 1 == modes or (om(1, k) == om(0, k) and wt(1, k) == wt(0, k))) for k in range(modes))
assert all(lift(k, 0) <= om(0, k) and 2 * lam(0, k) ** 2 + 1 <= lev(k)
           and psd(lev(k) + 1, lambda i, j: sum(om(0, k) * brow(0, k, n, i) * brow(0, k, n, j) for n in range(lev(k))) + lift(k, 1) * coh(k, i) * coh(k, j)
                   - om(0, k) * lam(0, k) ** 2 * unit(i, lev(k)) * unit(j, lev(k)) - sum(lift(k, 0) * unit(i, n) * unit(j, n) for n in range(lev(k) + 1))) for k in range(modes))
@table(modes, 2, maxdim)
def lead(k: Nat, x: Nat, b: Nat) -> Real:
    return boost(k, T(k, x, 0, 0)) * T(k, x, 0, b) if b < dim(k + 1) else 0
assert all(lift(k + 1, 0) <= lift(k, 1) and all((lift(k, 1) - lift(k + 1, 0)) * T(k, p, 0, 0) < 1
           and psd(size(k + 1, p), lambda i, j: unit(j, i) - sum(L(k, p, i, t) * F(k, p, dim(k + 1) + t, j) for t in range(i + 1)))
           and psd(dim(k + 1), lambda b, c: X(k + 1, p, b, c) - T(k, p, b, c) - lead(k, p, b) * T(k, p, 0, c))
           and psd(dim(k + 1), lambda b, c: X(k + 1, p + 2, b, c) - T(k, p + 2, b, c)) for p in range(2)) for k in range(modes))
assert all(X(k, 2, 0, 0) <= 1 and all(X(k, x, a, b) == X(k, x, b, a) for x in range(4) for a in range(dim(k)) for b in range(dim(k))) for k in range(modes + 1))
assert all(size(0, p) == 1 and 0 < X(0, p, 0, 0) and 1 <= X(0, p, 0, 0) * (lift(0, 0) - ref(0) - sign(p) * delta / 2) and -ref(1) - sign(p) * delta / 2 <= X(0, 3, p + 1, p + 1)
           and all(X(0, p, a, b) == X(0, p, 0, 0) and X(0, 2, a, b) == 1 for a in range(3) for b in range(3)) for p in range(2))
assert 0 <= lift(modes, 0) and lower < ref(0) - lift(modes, 0) - shift(0) - alpha * const(0) / 2
assert 0 <= surplus and fam(modes, 1) == 0 and X(modes, 3, 1, 1) + surplus * X(modes, 2, 1, 1) < 0 and ref(1) - surplus - shift(1) - alpha * const(1) / 2 < upper
```

The certificate's arrays, by value or by size: size: 97 × 2; lev: 96; lifts: 96 × 2; grade: 97 × 2 × 535; kept: 96; block: 2761 × 8; blockid: 96 × 20 × 3; firstblock: 97; scale: 16315; stencil: 21 × 5; bias = 5334; cumulative: 400 × 97; coded: 2454680; words: 3735309; bathdata: 2 × 5 × 97 × 4.

The calls to `show` printed:

```text
[-1.657693732127784320291045e-41 +/- 3.62e-67]
[-2.991752660082734012178904e-37 +/- 3.24e-62]
```

## Proof

Comments that start with `-->` or `/->` are Lean's own output: what is new in the first goal and its hypotheses before the next tactic, apart from very long entries. In them, … is a subterm that hasn't changed since that goal or hypothesis was last shown.

```lean
set_option maxHeartbeats 400000
/-! ## Fock space, and the comparison of two baths -/
namespace SB
open Finset
noncomputable section
variable {ι κ : Type} [Fintype ι] [DecidableEq ι] [Fintype κ] [DecidableEq κ]

abbrev Fn (ι : Type) := (ι → ℕ) → ℝ
def deg (c : ι → ℕ) : ℕ := ∑ i, c i
/-- Fewer than `n` bosons. -/
def Bd (n : ℕ) (ψ : Fn ι) : Prop := ∀ c, n ≤ deg c → ψ c = 0
def ball (ι : Type) [Fintype ι] [DecidableEq ι] (n : ℕ) : Finset (ι → ℕ) :=
  (Fintype.piFinset fun _ => range n).filter (deg · < n)
def ip (φ ψ : Fn ι) : ℝ := ∑' c, φ c * ψ c
def an (k : ι) (ψ : Fn ι) : Fn ι := fun c => √(c k + 1 : ℝ) * ψ (c + Pi.single k 1)
def cr (k : ι) (ψ : Fn ι) : Fn ι := fun c => √(c k : ℝ) * ψ (c - Pi.single k 1)
def dens (t E : ℝ) (ω g : ι → ℝ) (ψ : Fn ι) : Fn ι := fun c =>
  (t * (-1) ^ deg c - E) * ψ c ^ 2 + ∑ k, (ω k * an k ψ c ^ 2 + g k * (ψ c * an k ψ c))
/-- The form of `H - E` in one parity sector, where `t = ∓Δ/2`. -/
def en (t E : ℝ) (ω g : ι → ℝ) (ψ : Fn ι) : ℝ := ∑' c, dens t E ω g ψ c
def LB (τ : ℝ) (ω g : ι → ℝ) (E : ℝ) : Prop :=
  ∀ t, t = τ ∨ t = -τ → ∀ n ψ, Bd n ψ → 0 ≤ en t E ω g ψ
def Hop (t E : ℝ) (ω g : ι → ℝ) (ψ : Fn ι) : Fn ι := fun c =>
  (t * (-1) ^ deg c - E) * ψ c + ∑ k, (ω k * (c k * ψ c) + g k / 2 * (an k ψ c + cr k ψ c))

lemma mem_ball {n} {c : ι → ℕ} : c ∈ ball ι n ↔ deg c < n := by
  simp only [ball, mem_filter, Fintype.mem_piFinset, mem_range, and_iff_right_iff_imp]
  --> ⊢ deg c < n → ∀ (a : ι), c a < n
  exact fun h i => lt_of_le_of_lt (single_le_sum (f := c) (fun _ _ => Nat.zero_le _) (mem_univ i)) h
lemma deg_add (c : ι → ℕ) (k : ι) : deg (c + Pi.single k 1) = deg c + 1 := by
  simp [deg, sum_add_distrib]
lemma Bd.out {n} {ψ : Fn ι} (h : Bd n ψ) : ∀ c ∉ ball ι n, ψ c = 0 :=
  fun c hc => h c (by simpa [mem_ball] using hc)
lemma Bd.tsum {n} {ψ : Fn ι} (h : Bd n ψ) : ∑' c, ψ c = ∑ c ∈ ball ι n, ψ c := tsum_eq_sum h.out
lemma Bd.summable {n} {ψ : Fn ι} (h : Bd n ψ) : Summable ψ := summable_of_ne_finset_zero h.out
lemma Bd.mono {n m} {ψ : Fn ι} (h : Bd n ψ) (hm : n ≤ m) : Bd m ψ := fun c hc => h c (by omega)
lemma Bd.an' {n} {ψ : Fn ι} (h : Bd (n + 1) ψ) (k) : Bd n (an k ψ) := fun c hc => by
  --> ⊢ an k ψ c = 0
  rw [an, h _ (by rw [deg_add]; omega), mul_zero]
lemma Bd.ann {n} {ψ : Fn ι} (h : Bd n ψ) (k) : Bd n (an k ψ) := (h.mono (Nat.le_succ n)).an' k
lemma sub_add_single {c : ι → ℕ} {k} (h : c k ≠ 0) : c - Pi.single k 1 + Pi.single k 1 = c := by
  ext i; by_cases hi : i = k
  · subst hi; simp; omega
  · simp [hi]
lemma add_sub_single (c : ι → ℕ) (k) : c + Pi.single k 1 - Pi.single k 1 = c := by ext i; simp
lemma Bd.cre {n} {ψ : Fn ι} (h : Bd n ψ) (k) : Bd (n + 1) (cr k ψ) := fun c hc => by
  --> ⊢ cr k ψ c = 0
  by_cases hk : c k = 0
  --> hk : c k = 0
  · simp [cr, hk]
  --> hk : ¬c k = 0
  · rw [← sub_add_single hk, deg_add] at hc
    --> hc : n + 1 ≤ deg (c - Pi.single k 1) + 1
    rw [cr, h _ (by omega), mul_zero]
lemma Bd.den {n} {ψ : Fn ι} (h : Bd n ψ) (t E ω g) : Bd n (dens t E ω g ψ) := fun c hc => by
  --> ⊢ dens t E ω g ψ c = 0
  simp [dens, h c hc, h.ann _ c hc]
lemma Bd.ip_eq {n} {φ : Fn ι} (h : Bd n φ) (ψ) : ip φ ψ = ∑ c ∈ ball ι n, φ c * ψ c :=
  Bd.tsum fun c hc => by simp [h c hc]
lemma ip_comm (φ ψ : Fn ι) : ip φ ψ = ip ψ φ := by simp [ip, mul_comm]
lemma ip_nonneg (ψ : Fn ι) : 0 ≤ ip ψ ψ := tsum_nonneg fun _ => mul_self_nonneg _
lemma ip_cr (k : ι) (φ ψ : Fn ι) : ip φ (cr k ψ) = ip (an k φ) ψ := by
  unfold ip
  --> ⊢ ∑' (c : ι → ℕ), φ c * cr k ψ c = ∑' (c : ι → ℕ), an k φ c * ψ c
  rw [← (add_left_injective (Pi.single k 1 : ι → ℕ)).tsum_eq]
  --> ⊢ ∑' (c : ι → ℕ), φ (c + Pi.single k 1) * cr k ψ (c + Pi.single k 1) = ∑' (c : ι → ℕ), an k φ c * ψ c
  · refine tsum_congr fun c => ?_
    --> c : ι → ℕ  ⊢ φ (c + Pi.single k 1) * cr k ψ (c + Pi.single k 1) = an k φ c * ψ c
    simp only [cr, an, add_sub_single]; simp; /-> ⊢ φ (c + Pi.single k 1) * (√(↑(c k) + 1) * ψ c) = √(↑(c k) + 1) * φ (c + Pi.single k 1) * ψ c -/ ring
  --> ⊢ (Function.support fun c => φ c * cr k ψ c) ⊆ Set.range fun x => x + Pi.single k 1
  · intro c hc
    --> c : ι → ℕ;  hc : c ∈ Function.support fun c => φ c * cr k ψ c
    --> ⊢ c ∈ Set.range fun x => x + Pi.single k 1
    exact ⟨_, sub_add_single fun h => hc (by simp [cr, h])⟩
lemma cr_an (k : ι) (ψ : Fn ι) (c) : cr k (an k ψ) c = c k * ψ c := by
  by_cases hk : c k = 0
  --> hk : c k = 0
  · simp [cr, hk]
  --> hk : ¬c k = 0
  · simp only [cr, an, sub_add_single hk]
    --> ⊢ √↑(c k) * (√(↑((c - Pi.single k 1) k) + 1) * ψ c) = ↑(c k) * ψ c
    simp [Nat.cast_sub (Nat.one_le_iff_ne_zero.2 hk), ← mul_assoc]
lemma ip_Hop {n} {φ : Fn ι} (h : Bd n φ) (t E ω g ψ) : ip φ (Hop t E ω g ψ) =
    (∑' c, (t * (-1) ^ deg c - E) * (φ c * ψ c)) +
      ∑ k, (ω k * ip (an k φ) (an k ψ) + g k / 2 * (ip φ (an k ψ) + ip (an k φ) ψ)) := by
  rw [Bd.tsum (n := n) (fun c hc => by simp [h c hc])]
  --> ⊢ ip φ (Hop t E ω g ψ) = ∑ c ∈ ball ι n, … + …
  simp only [← ip_cr, h.ip_eq, cr_an, ← sum_add_distrib, mul_sum]
  --> ⊢ ∑ c ∈ ball ι n, φ c * Hop t E ω g ψ c = … + ∑ x, ∑ x_1 ∈ ball ι n, (ω x * (φ x_1 * (↑(x_1 x) * ψ x_1)) + g x / 2 * (φ x_1 * an x ψ x_1 + φ x_1 * cr x ψ x_1))
  rw [sum_comm, ← sum_add_distrib]
  --> ⊢ … = ∑ x ∈ ball ι n, ((t * (-1) ^ deg x - E) * (φ x * ψ x) + ∑ x_1, (ω x_1 * (φ x * (↑(x x_1) * ψ x)) + g x_1 / 2 * (φ x * an x_1 ψ x + φ x * cr x_1 ψ x)))
  refine sum_congr rfl fun c _ => ?_
  --> c : ι → ℕ;  x✝ : c ∈ ball ι n
  --> ⊢ φ c * Hop t E ω g ψ c = (t * (-1) ^ deg c - E) * (φ c * ψ c) + ∑ x, (ω x * (φ c * (↑(c x) * ψ c)) + g x / 2 * (φ c * an x ψ c + φ c * cr x ψ c))
  rw [Hop, mul_add, mul_sum]; congr 1; /-> ⊢ φ c * ((t * (-1) ^ deg c - E) * ψ c) = (t * (-1) ^ deg c - E) * (φ c * ψ c) -/ ring
  --> ⊢ ∑ i, φ c * (ω i * (↑(c i) * ψ c) + g i / 2 * (an i ψ c + cr i ψ c)) = …
  exact sum_congr rfl fun _ _ => by ring
lemma Hop_symm {n m} {φ ψ : Fn ι} (h : Bd n φ) (h' : Bd m ψ) (t E ω g) :
    ip φ (Hop t E ω g ψ) = ip ψ (Hop t E ω g φ) := by
  rw [ip_Hop h, ip_Hop h']; congr 1
  --> ⊢ ∑' (c : ι → ℕ), (t * (-1) ^ deg c - E) * (φ c * ψ c) = ∑' (c : ι → ℕ), (t * (-1) ^ deg c - E) * (ψ c * φ c)
  · simp only [mul_comm (φ _)]
  --> ⊢ ∑ k, (ω k * ip (an k φ) (an k ψ) + g k / 2 * (ip φ (an k ψ) + ip (an k φ) ψ)) = ∑ k, (ω k * ip (an k ψ) (an k φ) + g k / 2 * (ip ψ (an k φ) + ip (an k ψ) φ))
  · refine sum_congr rfl fun k _ => ?_
    --> k : ι;  x✝ : k ∈ univ  ⊢ ω k * ip (an k φ) (an k ψ) + … = ω k * ip (an k ψ) (an k φ) + …
    rw [ip_comm φ, ip_comm ψ, ip_comm (an k φ) (an k ψ)]; /-> ⊢ ω k * ip (an k ψ) (an k φ) + g k / 2 * (ip (an k ψ) φ + ip (an k φ) ψ) = ω k * ip (an k ψ) (an k φ) + g k / 2 * (ip (an k φ) ψ + ip (an k ψ) φ) -/ ring
lemma en_eq {n} {ψ : Fn ι} (h : Bd n ψ) (t E ω g) : en t E ω g ψ =
    (∑ c ∈ ball ι n, (t * (-1) ^ deg c - E) * (ψ c * ψ c)) +
      ∑ k, (ω k * ip (an k ψ) (an k ψ) + g k * ip ψ (an k ψ)) := by
  rw [en, (h.den _ _ _ _).tsum]
  --> ⊢ ∑ c ∈ ball ι n, dens t E ω g ψ c = …
  simp only [h.ip_eq, (h.ann _).ip_eq, ← sum_add_distrib, mul_sum]
  --> ⊢ ∑ c ∈ ball ι n, dens t E ω g ψ c = … + ∑ x, ∑ x_1 ∈ ball ι n, (ω x * (an x ψ x_1 * an x ψ x_1) + g x * (ψ x_1 * an x ψ x_1))
  rw [sum_comm, ← sum_add_distrib]
  --> ⊢ ∑ c ∈ ball ι n, dens t E ω g ψ c = ∑ x ∈ ball ι n, ((t * (-1) ^ deg x - E) * (ψ x * ψ x) + ∑ x_1, (ω x_1 * (an x_1 ψ x * an x_1 ψ x) + g x_1 * (ψ x * an x_1 ψ x)))
  simp only [dens, sq]
lemma en_Hop {n} {ψ : Fn ι} (h : Bd n ψ) (t E ω g) : en t E ω g ψ = ip ψ (Hop t E ω g ψ) := by
  rw [en_eq h, ip_Hop h, Bd.tsum (n := n) (fun c hc => by simp [h c hc])]; congr 1
  --> ⊢ ∑ k, (ω k * ip (an k ψ) (an k ψ) + g k * ip ψ (an k ψ)) = ∑ k, (ω k * ip (an k ψ) (an k ψ) + g k / 2 * (ip ψ (an k ψ) + ip (an k ψ) ψ))
  refine sum_congr rfl fun k _ => ?_
  --> k : ι;  x✝ : k ∈ univ
  --> ⊢ ω k * ip (an k ψ) (an k ψ) + g k * ip ψ (an k ψ) = ω k * ip (an k ψ) (an k ψ) + …
  rw [ip_comm ψ]; /-> ⊢ ω k * ip (an k ψ) (an k ψ) + g k * ip (an k ψ) ψ = ω k * ip (an k ψ) (an k ψ) + g k / 2 * (ip (an k ψ) ψ + ip (an k ψ) ψ) -/ ring
lemma en_lin {n} {ψ : Fn ι} (h : Bd n ψ) (t E ω g) :
    en t E ω g ψ = en t 0 ω 0 ψ - E * ip ψ ψ + ∑ k, g k * ip ψ (an k ψ) := by
  rw [en_eq h, en_eq h, h.ip_eq ψ]
  --> ⊢ ∑ c ∈ ball ι n, (t * (-1) ^ deg c - E) * (ψ c * ψ c) + ∑ k, (ω k * ip (an k ψ) (an k ψ) + g k * ip ψ (an k ψ)) = ∑ c ∈ ball ι n, (t * (-1) ^ deg c - 0) * (ψ c * ψ c) + ∑ k, (ω k * ip (an k ψ) (an k ψ) + 0 k * ip ψ (an k ψ)) - E * ∑ c ∈ ball ι n, ψ c * ψ c + ∑ k, g k * ip ψ (an k ψ)
  simp [sub_mul, sum_add_distrib, mul_sum]; /-> ⊢ ∑ x ∈ ball ι n, t * (-1) ^ deg x * (ψ x * ψ x) - ∑ x ∈ ball ι n, E * (ψ x * ψ x) + (∑ x, ω x * ip (an x ψ) (an x ψ) + ∑ x, g x * ip ψ (an x ψ)) = ∑ x ∈ ball ι n, t * (-1) ^ deg x * (ψ x * ψ x) + ∑ x, ω x * ip (an x ψ) (an x ψ) - ∑ x ∈ ball ι n, E * (ψ x * ψ x) + ∑ x, g x * ip ψ (an x ψ) -/ ring
lemma Hop_lin (t E ω g) (φ ψ : Fn ι) (a b : ℝ) :
    Hop t E ω g (a • φ + b • ψ) = a • Hop t E ω g φ + b • Hop t E ω g ψ := by
  ext c
  --> c : ι → ℕ  ⊢ Hop t E ω g (a • φ + b • ψ) c = (a • Hop t E ω g φ + b • Hop t E ω g ψ) c
  simp only [Hop, an, cr, Pi.add_apply, Pi.smul_apply, smul_eq_mul]
  rw [mul_add a, mul_add b, add_add_add_comm, mul_sum, mul_sum, ← sum_add_distrib]
  congr 1; /-> ⊢ (t * (-1) ^ deg c - E) * (a * φ c + b * ψ c) = a * ((t * (-1) ^ deg c - E) * φ c) + b * ((t * (-1) ^ deg c - E) * ψ c) -/ ring
  exact sum_congr rfl fun _ _ => by ring
lemma an_Hop (t E ω g) (ψ : Fn ι) (j c) : an j (Hop t E ω g ψ) c =
    Hop (-t) E ω g (an j ψ) c + (ω j * an j ψ c + g j / 2 * ψ c) := by
  rw [← Fintype.sum_ite_eq' j fun k => ω k * an k ψ c + g k / 2 * ψ c]
  --> ⊢ an j (Hop t E ω g ψ) c = Hop (-t) E ω g (an j ψ) c + ∑ j_1, if j_1 = j then ω j_1 * an j_1 ψ c + g j_1 / 2 * ψ c else 0
  rw [an, Hop, Hop, mul_add, mul_sum, add_assoc, ← sum_add_distrib, deg_add]
  --> ⊢ √(↑(c j) + 1) * ((t * (-1) ^ (deg c + 1) - E) * ψ (c + Pi.single j 1)) + ∑ i, √(↑(c j) + 1) * (ω i * (↑((c + Pi.single j 1) i) * ψ (c + Pi.single j 1)) + g i / 2 * (an i ψ (c + Pi.single j 1) + cr i ψ (c + Pi.single j 1))) = (-t * (-1) ^ deg c - E) * an j ψ c + ∑ x, (ω x * (↑(c x) * an j ψ c) + g x / 2 * (an x (an j ψ) c + cr x (an j ψ) c) + if x = j then ω x * an x ψ c + g x / 2 * ψ c else 0)
  congr 1
  --> ⊢ √(↑(c j) + 1) * ((t * (-1) ^ (deg c + 1) - E) * ψ (c + Pi.single j 1)) = (-t * (-1) ^ deg c - E) * an j ψ c
  · rw [an]; /-> ⊢ … = (-t * (-1) ^ deg c - E) * (√(↑(c j) + 1) * ψ (c + Pi.single j 1)) -/ ring
  --> ⊢ ∑ i, √(↑(c j) + 1) * (ω i * (↑((c + Pi.single j 1) i) * ψ (c + Pi.single j 1)) + g i / 2 * (an i ψ (c + Pi.single j 1) + cr i ψ (c + Pi.single j 1))) = ∑ x, (ω x * (↑(c x) * an j ψ c) + g x / 2 * (an x (an j ψ) c + cr x (an j ψ) c) + if x = j then ω x * an x ψ c + g x / 2 * ψ c else 0)
  refine sum_congr rfl fun k _ => ?_
  --> k : ι;  x✝ : k ∈ univ
  --> ⊢ √(↑(c j) + 1) * (ω k * (↑((c + Pi.single j 1) k) * ψ (c + Pi.single j 1)) + g k / 2 * (an k ψ (c + Pi.single j 1) + cr k ψ (c + Pi.single j 1))) = ω k * (↑(c k) * an j ψ c) + g k / 2 * (an k (an j ψ) c + cr k (an j ψ) c) + if k = j then ω k * an k ψ c + g k / 2 * ψ c else 0
  by_cases hk : k = j
  --> hk : k = j
  · subst hk
    --> ⊢ √(↑(c k) + 1) * (ω k * (↑((c + Pi.single k 1) k) * ψ (c + Pi.single k 1)) + g k / 2 * (an k ψ (c + Pi.single k 1) + cr k ψ (c + Pi.single k 1))) = ω k * (↑(c k) * an k ψ c) + g k / 2 * (an k (an k ψ) c + cr k (an k ψ) c) + if k = k then ω k * an k ψ c + g k / 2 * ψ c else 0
    have := Real.mul_self_sqrt (show (0 : ℝ) ≤ c k + 1 by positivity)
    --> this : √(↑(c k) + 1) * √(↑(c k) + 1) = ↑(c k) + 1
    rw [cr_an]; simp only [an, cr, add_sub_single]; simp
    --> ⊢ √(↑(c k) + 1) * (ω k * ((↑(c k) + 1) * ψ (c + Pi.single k 1)) + g k / 2 * (√(↑(c k) + 1 + 1) * ψ (c + Pi.single k 1 + Pi.single k 1) + √(↑(c k) + 1) * ψ c)) = ω k * (↑(c k) * (√(↑(c k) + 1) * ψ (c + Pi.single k 1))) + g k / 2 * (√(↑(c k) + 1) * (√(↑(c k) + 1 + 1) * ψ (c + Pi.single k 1 + Pi.single k 1)) + ↑(c k) * ψ c) + (ω k * (√(↑(c k) + 1) * ψ (c + Pi.single k 1)) + g k / 2 * ψ c)
    linear_combination g k / 2 * ψ c * this
  --> hk : ¬k = j
  · have h1 : c + Pi.single j 1 - Pi.single k 1 = c - Pi.single k 1 + Pi.single j 1 := by
      ext i; /-> i : ι  ⊢ (c + Pi.single j 1 - Pi.single k 1) i = (c - Pi.single k 1 + Pi.single j 1) i -/ by_cases hi : i = k <;> simp [hi, hk]
    simp only [an, cr, h1, add_right_comm c (Pi.single j 1)]
    simp [hk, Ne.symm hk]; /-> ⊢ √(↑(c j) + 1) * (ω k * (↑(c k) * ψ (c + Pi.single j 1)) + g k / 2 * (√(↑(c k) + 1) * ψ (c + Pi.single k 1 + Pi.single j 1) + √↑(c k) * ψ (c - Pi.single k 1 + Pi.single j 1))) = ω k * (↑(c k) * (√(↑(c j) + 1) * ψ (c + Pi.single j 1))) + g k / 2 * (√(↑(c k) + 1) * (√(↑(c j) + 1) * ψ (c + Pi.single k 1 + Pi.single j 1)) + √↑(c k) * (√(↑(c j) + 1) * ψ (c - Pi.single k 1 + Pi.single j 1))) -/ ring

lemma spectral {σ : Type} [Fintype σ] [DecidableEq σ] (T : (σ → ℝ) →ₗ[ℝ] σ → ℝ)
    (hs : ∀ x y, x ⬝ᵥ T y = y ⬝ᵥ T x) (hp : ∀ x, 0 ≤ x ⬝ᵥ T x) (v : σ → ℝ) :
    ∃ μ ε : σ → ℝ, (∀ i, 0 ≤ μ i ∧ 0 ≤ ε i) ∧ ∑ i, μ i = v ⬝ᵥ v ∧
      ∀ (w a : ℝ) x, 0 < w → (∀ y, y ⬝ᵥ T x + (w * (y ⬝ᵥ x) + a * (y ⬝ᵥ v)) = 0) →
        v ⬝ᵥ x = -a * ∑ i, μ i / (w + ε i) := by
  have hA : (LinearMap.toMatrix' T).IsHermitian := by
    ext i j; /-> i j : σ  ⊢ (LinearMap.toMatrix' T).conjTranspose i j = LinearMap.toMatrix' T i j -/ simpa using hs (Pi.single j 1) (Pi.single i 1)
  let b := hA.eigenvectorBasis
  have hb (i) : T (b i) = hA.eigenvalues i • (b i : σ → ℝ) := by
    simpa using hA.mulVec_eigenvectorBasis i
  have hpar (x y : σ → ℝ) : ∑ i, ((b i : σ → ℝ) ⬝ᵥ x) * ((b i : σ → ℝ) ⬝ᵥ y) = x ⬝ᵥ y := by
    have := b.sum_inner_mul_inner (WithLp.toLp 2 x) (WithLp.toLp 2 y)
    --> this : ∑ i, inner ℝ (WithLp.toLp 2 x) (b i) * inner ℝ (b i) (WithLp.toLp 2 y) = inner ℝ (WithLp.toLp 2 x) (WithLp.toLp 2 y)
    simpa [EuclideanSpace.inner_eq_star_dotProduct, dotProduct_comm] using this
  have he (i) : 0 ≤ hA.eigenvalues i := by
    rw [hA.eigenvalues_eq]; /-> ⊢ 0 ≤ RCLike.re (star (hA.eigenvectorBasis i).ofLp ⬝ᵥ (LinearMap.toMatrix' T).mulVec (hA.eigenvectorBasis i).ofLp) -/ simpa using hp _
  refine ⟨fun i => ((b i : σ → ℝ) ⬝ᵥ v) * ((b i : σ → ℝ) ⬝ᵥ v), hA.eigenvalues,
    fun i => ⟨mul_self_nonneg _, he i⟩, hpar v v, fun w a x hw h => ?_⟩
  --> w a : ℝ;  x : σ → ℝ;  hw : 0 < w;  h : ∀ (y : σ → ℝ), y ⬝ᵥ T x + (w * y ⬝ᵥ x + a * y ⬝ᵥ v) = 0
  --> ⊢ v ⬝ᵥ x = -a * ∑ i, (fun i => (b i).ofLp ⬝ᵥ v * (b i).ofLp ⬝ᵥ v) i / (w + hA.eigenvalues i)
  rw [← hpar, mul_sum]
  --> ⊢ ∑ i, (b i).ofLp ⬝ᵥ v * (b i).ofLp ⬝ᵥ x = ∑ i, -a * (… / (w + hA.eigenvalues i))
  refine sum_congr rfl fun i _ => ?_
  --> i : σ;  x✝ : i ∈ univ  ⊢ (b i).ofLp ⬝ᵥ v * (b i).ofLp ⬝ᵥ x = …
  have h1 := h (b i)
  --> h1 : (b i).ofLp ⬝ᵥ T x + (w * (b i).ofLp ⬝ᵥ x + a * (b i).ofLp ⬝ᵥ v) = 0
  rw [hs, hb, dotProduct_smul, dotProduct_comm x, smul_eq_mul] at h1
  --> h1 : hA.eigenvalues i * (b i).ofLp ⬝ᵥ x + (w * (b i).ofLp ⬝ᵥ x + a * (b i).ofLp ⬝ᵥ v) = 0
  have := he i
  --> this : 0 ≤ hA.eigenvalues i
  field_simp
  --> ⊢ (b i).ofLp ⬝ᵥ v * (b i).ofLp ⬝ᵥ x * (w + hA.eigenvalues i) = -(((b i).ofLp ⬝ᵥ v) ^ 2 * a)
  linear_combination ((b i : σ → ℝ) ⬝ᵥ v) * h1

/-- The pull-through formula for a ground state with a bounded number of bosons. -/
lemma pull {n t E} {ω g : ι → ℝ} {ψ : Fn ι} (hω : ∀ k, 0 < ω k) (hψ : Bd (n + 1) ψ)
    (h0 : en t E ω g ψ = 0) (h1 : ∀ φ, Bd (n + 1) φ → 0 ≤ en t E ω g φ)
    (h2 : ∀ φ, Bd (n + 1) φ → 0 ≤ en (-t) E ω g φ) :
    ∃ μ ε : ball ι n → ℝ, (∀ i, 0 ≤ μ i ∧ 0 ≤ ε i) ∧ ∑ i, μ i ≤ ip ψ ψ ∧
      ∀ k, ip ψ (an k ψ) = -(g k / 2) * ∑ i, μ i / (ω k + ε i) := by
  have hel (φ) (hφ : Bd (n + 1) φ) : ip φ (Hop t E ω g ψ) = 0 := by
    have := discrim_le_zero (a := ip φ (Hop t E ω g φ)) (b := ip φ (Hop t E ω g ψ) + ip ψ (Hop t E ω g φ))
      (c := ip ψ (Hop t E ω g ψ)) fun x => by
        --> x : ℝ
        --> ⊢ 0 ≤ ip φ (Hop t E ω g φ) * (x * x) + (ip φ (Hop t E ω g ψ) + ip ψ (Hop t E ω g φ)) * x + ip ψ (Hop t E ω g ψ)
        have hb : Bd (n + 1) (x • φ + (1 : ℝ) • ψ) := fun c hc => by simp [hφ c hc, hψ c hc]
        refine (h1 _ hb).trans_eq ?_
        --> ⊢ en t E ω g (x • φ + 1 • ψ) = …
        simp only [en_Hop hb, Hop_lin, hb.ip_eq, hφ.ip_eq, hψ.ip_eq, ← sum_add_distrib, sum_mul]
        --> ⊢ ∑ c ∈ ball ι (n + 1), (x • φ + 1 • ψ) c * (x • Hop t E ω g φ + 1 • Hop t E ω g ψ) c = ∑ x_1 ∈ ball ι (n + 1), (φ x_1 * Hop t E ω g φ x_1 * (x * x) + (φ x_1 * Hop t E ω g ψ x_1 + ψ x_1 * Hop t E ω g φ x_1) * x + ψ x_1 * Hop t E ω g ψ x_1)
        exact sum_congr rfl fun c _ => by simp; /-> c : ι → ℕ;  x✝ : c ∈ ball ι (n + 1)  ⊢ (x * φ c + ψ c) * (x * Hop t E ω g φ c + Hop t E ω g ψ c) = φ c * Hop t E ω g φ c * (x * x) + (φ c * Hop t E ω g ψ c + ψ c * Hop t E ω g φ c) * x + ψ c * Hop t E ω g ψ c -/ ring
    --> this : discrim (ip φ (Hop t E ω g φ)) (ip φ (Hop t E ω g ψ) + ip ψ (Hop t E ω g φ)) (ip ψ (Hop t E ω g ψ)) ≤ 0
    rw [← en_Hop hψ, h0, Hop_symm hψ hφ, discrim] at this
    --> this : (ip φ (Hop t E ω g ψ) + ip φ (Hop t E ω g ψ)) ^ 2 - 4 * ip φ (Hop t E ω g φ) * 0 ≤ 0
    nlinarith [sq_nonneg (ip φ (Hop t E ω g ψ))]
  let ex (x : ball ι n → ℝ) : Fn ι := fun c => if h : c ∈ ball ι n then x ⟨c, h⟩ else 0
  have hex (x) : Bd n (ex x) := fun c hc => dif_neg (by simpa [mem_ball] using hc)
  have hip (x : ball ι n → ℝ) (φ : Fn ι) : x ⬝ᵥ (fun c => φ c) = ip (ex x) φ := by
    rw [(hex x).ip_eq, ← sum_coe_sort]; /-> ⊢ (x ⬝ᵥ fun c => φ ↑c) = ∑ i, ex x ↑i * φ ↑i -/ simp [ex, dotProduct]
  have hl (a b : ℝ) (x y) : ex (a • x + b • y) = a • ex x + b • ex y := by
    ext c; /-> c : ι → ℕ  ⊢ ex (a • x + b • y) c = (a • ex x + b • ex y) c -/ by_cases h : c ∈ ball ι n <;> simp [ex, h]
  let T : (ball ι n → ℝ) →ₗ[ℝ] ball ι n → ℝ :=
    { toFun := fun x c => Hop (-t) E ω g (ex x) c
      map_add' := fun x y => by
        --> x y : ↥(ball ι n) → ℝ
        --> ⊢ (fun c => Hop (-t) E ω g (ex (x + y)) ↑c) = (fun c => Hop (-t) E ω g (ex x) ↑c) + fun c => Hop (-t) E ω g (ex y) ↑c
        have := congrArg (Hop (-t) E ω g) (hl 1 1 x y); rw [Hop_lin] at this
        --> this : Hop (-t) E ω g (ex (1 • x + 1 • y)) = 1 • Hop (-t) E ω g (ex x) + 1 • Hop (-t) E ω g (ex y)
        simp only [one_smul] at this; rw [this]; /-> this : Hop (-t) E ω g (ex (x + y)) = Hop (-t) E ω g (ex x) + Hop (-t) E ω g (ex y)  ⊢ (fun c => (Hop (-t) E ω g (ex x) + Hop (-t) E ω g (ex y)) ↑c) = … -/ rfl
      map_smul' := fun a x => by
        --> a : ℝ;  x : ↥(ball ι n) → ℝ
        --> ⊢ (fun c => Hop (-t) E ω g (ex (a • x)) ↑c) = (RingHom.id ℝ) a • fun c => Hop (-t) E ω g (ex x) ↑c
        have := congrArg (Hop (-t) E ω g) (hl a 0 x x); rw [Hop_lin] at this
        --> this : Hop (-t) E ω g (ex (a • x + 0 • x)) = a • Hop (-t) E ω g (ex x) + 0 • Hop (-t) E ω g (ex x)
        simp only [zero_smul, add_zero] at this; rw [this]; rfl }
  have hT (x y) : x ⬝ᵥ T y = ip (ex x) (Hop (-t) E ω g (ex y)) := hip x (Hop (-t) E ω g (ex y))
  obtain ⟨μ, ε, h3, h4, h5⟩ := spectral T (fun x y => by rw [hT, hT, Hop_symm (hex x) (hex y)])
    (fun x => by rw [hT, ← en_Hop (hex x)]; exact h2 _ ((hex x).mono (by omega))) (fun c => ψ c)
  --> μ ε : ↥(ball ι n) → ℝ;  h3 : ∀ (i : ↥(ball ι n)), 0 ≤ μ i ∧ 0 ≤ ε i
  --> h4 : ∑ i, μ i = (fun c => ψ ↑c) ⬝ᵥ fun c => ψ ↑c
  --> h5 : ∀ (w a : ℝ) (x : ↥(ball ι n) → ℝ), 0 < w → (∀ (y : ↥(ball ι n) → ℝ), y ⬝ᵥ T x + (w * y ⬝ᵥ x + a * y ⬝ᵥ fun c => ψ ↑c) = 0) → (fun c => ψ ↑c) ⬝ᵥ x = -a * ∑ i, μ i / (w + ε i)
  refine ⟨μ, ε, h3, ?_, fun k => ?_⟩
  --> ⊢ ∑ i, μ i ≤ ip ψ ψ
  · rw [h4, hψ.ip_eq, dotProduct, sum_coe_sort (ball ι n) fun c => ψ c * ψ c]
    --> ⊢ ∑ i ∈ ball ι n, ψ i * ψ i ≤ ∑ c ∈ ball ι (n + 1), ψ c * ψ c
    exact sum_le_sum_of_subset_of_nonneg (fun c => by simp only [mem_ball]; /-> c : ι → ℕ  ⊢ deg c < n → deg c < n + 1 -/ omega)
      fun _ _ _ => mul_self_nonneg _
  --> k : ι
  have hk : ex (fun c => an k ψ c) = an k ψ := by
    ext c; /-> c : ι → ℕ  ⊢ ex (fun c => an k ψ ↑c) c = an k ψ c -/ by_cases h : c ∈ ball ι n <;> simp [ex, h, (hψ.an' k).out c]
  rw [← h5 (ω k) (g k / 2) (fun c => an k ψ c) (hω k), dotProduct_comm, hip, hk, ip_comm]
  --> ⊢ ∀ (y : ↥(ball ι n) → ℝ), (y ⬝ᵥ T fun c => an k ψ ↑c) + ((ω k * y ⬝ᵥ fun c => an k ψ ↑c) + g k / 2 * y ⬝ᵥ fun c => ψ ↑c) = 0
  intro y
  --> y : ↥(ball ι n) → ℝ
  rw [hT, hk, hip, hip, ← hel _ ((hex y).cre k), ip_comm (cr _ _), ip_cr, ip_comm (an _ _)]
  --> ⊢ ip (ex y) (Hop (-t) E ω g (an k ψ)) + (ω k * ip (ex y) (an k ψ) + g k / 2 * ip (ex y) ψ) = ip (ex y) (an k (Hop t E ω g ψ))
  simp only [(hex y).ip_eq, an_Hop, mul_sum, ← sum_add_distrib]
  --> ⊢ ∑ x ∈ ball ι n, (ex y x * Hop (-t) E ω g (an k ψ) x + (ω k * (ex y x * an k ψ x) + g k / 2 * (ex y x * ψ x))) = ∑ x ∈ ball ι n, ex y x * (Hop (-t) E ω g (an k ψ) x + (ω k * an k ψ x + g k / 2 * ψ x))
  exact sum_congr rfl fun _ _ => by ring

lemma of_unit {n t E} {ω g : ι → ℝ} (h : ∀ ψ, Bd n ψ → ip ψ ψ = 1 → 0 ≤ en t E ω g ψ)
    (ψ : Fn ι) (hψ : Bd n ψ) : 0 ≤ en t E ω g ψ := by
  rcases (ip_nonneg ψ).eq_or_lt with h0 | h0
  --> h0 : 0 = ip ψ ψ
  · have : ψ = 0 := by
      ext c; by_cases hc : c ∈ ball ι n
      --> c : ι → ℕ;  hc : c ∈ ball ι n  ⊢ ψ c = 0 c
      · rw [hψ.ip_eq] at h0
        --> h0 : 0 = ∑ c ∈ ball ι n, ψ c * ψ c
        exact (sum_mul_self_eq_zero_iff _ _).1 h0.symm c hc
      --> c : ι → ℕ;  hc : c ∉ ball ι n  ⊢ ψ c = 0 c
      · exact hψ.out c hc
    simp [this, en, dens, an]
  --> h0 : 0 < ip ψ ψ
  obtain ⟨a, ha⟩ : ∃ a : ℝ, a ^ 2 = (ip ψ ψ)⁻¹ := ⟨_, Real.sq_sqrt (by positivity)⟩
  have h1 : en t E ω g (a • ψ) = a ^ 2 * en t E ω g ψ := by
    rw [en, en, ← tsum_mul_left]; refine tsum_congr fun c => ?_
    --> c : ι → ℕ  ⊢ dens t E ω g (a • ψ) c = a ^ 2 * dens t E ω g ψ c
    simp only [dens, an, Pi.smul_apply, smul_eq_mul, mul_add, mul_sum]
    --> ⊢ (t * (-1) ^ deg c - E) * (a * ψ c) ^ 2 + ∑ k, (ω k * (√(↑(c k) + 1) * (a * ψ (c + Pi.single k 1))) ^ 2 + g k * (a * ψ c * (√(↑(c k) + 1) * (a * ψ (c + Pi.single k 1))))) = a ^ 2 * ((t * (-1) ^ deg c - E) * ψ c ^ 2) + ∑ x, (a ^ 2 * (ω x * (√(↑(c x) + 1) * ψ (c + Pi.single x 1)) ^ 2) + a ^ 2 * (g x * (ψ c * (√(↑(c x) + 1) * ψ (c + Pi.single x 1)))))
    congr 1; /-> ⊢ (t * (-1) ^ deg c - E) * (a * ψ c) ^ 2 = a ^ 2 * ((t * (-1) ^ deg c - E) * ψ c ^ 2) -/ ring
    --> ⊢ ∑ k, (ω k * (√(↑(c k) + 1) * (a * ψ (c + Pi.single k 1))) ^ 2 + g k * (a * ψ c * (√(↑(c k) + 1) * (a * ψ (c + Pi.single k 1))))) = ∑ x, (a ^ 2 * (ω x * (√(↑(c x) + 1) * ψ (c + Pi.single x 1)) ^ 2) + a ^ 2 * (g x * (ψ c * (√(↑(c x) + 1) * ψ (c + Pi.single x 1)))))
    exact sum_congr rfl fun _ _ => by ring
  have h2 : ip (a • ψ) (a • ψ) = a ^ 2 * ip ψ ψ := by
    rw [ip, ip, ← tsum_mul_left]; /-> ⊢ ∑' (c : ι → ℕ), (a • ψ) c * (a • ψ) c = ∑' (x : ι → ℕ), a ^ 2 * (ψ x * ψ x) -/ exact tsum_congr fun c => by simp; /-> c : ι → ℕ  ⊢ a * ψ c * (a * ψ c) = a ^ 2 * (ψ c * ψ c) -/ ring
  have := h (a • ψ) (fun c hc => by simp [hψ c hc]) (by rw [h2, ha]; /-> ⊢ (ip ψ ψ)⁻¹ * ip ψ ψ = 1 -/ field_simp)
  --> this : 0 ≤ en t E ω g (a • ψ)
  rw [h1, ha] at this
  --> this : 0 ≤ (ip ψ ψ)⁻¹ * en t E ω g ψ
  exact nonneg_of_mul_nonneg_right this (by positivity)

open Real in
/-- Rotating the couplings from one set of modes to another. -/
lemma rotate {τ E c : ℝ} {ω g₁ g₂ : ι → ℝ} (hω : ∀ k, 0 < ω k) (hc : 0 ≤ c) (hg : ∀ k, g₁ k * g₂ k = 0)
    (hS : ∀ ε, 0 ≤ ε → ∑ k, g₁ k ^ 2 / (ω k + ε) ≤ ∑ k, g₂ k ^ 2 / (ω k + ε) + c)
    (h : LB τ ω g₂ E) : LB τ ω g₁ (E - c / 4) := by
  intro t₀ ht₀ n ψ' hψ'
  --> t₀ : ℝ;  ht₀ : t₀ = τ ∨ t₀ = -τ;  n : ℕ;  ψ' : Fn ι;  hψ' : Bd n ψ'  ⊢ 0 ≤ en t₀ (E - c / 4) ω g₁ ψ'
  refine of_unit (n := n + 1) (fun ψ₀ hψ₀ hn₀ => ?_) ψ' (hψ'.mono (by omega))
  --> ψ₀ : Fn ι;  hψ₀ : Bd (n + 1) ψ₀;  hn₀ : ip ψ₀ ψ₀ = 1  ⊢ 0 ≤ en t₀ (E - c / 4) ω g₁ ψ₀
  by_contra! hneg
  --> hneg : en t₀ (E - c / 4) ω g₁ ψ₀ < 0  ⊢ False
  obtain ⟨η, hη, hη'⟩ : ∃ η : ℝ, 0 < η ∧ en t₀ (E - c / 4) ω g₁ ψ₀ = -2 * η :=
    ⟨-en t₀ (E - c / 4) ω g₁ ψ₀ / 2, by linarith, by ring⟩
  let g (θ : ℝ) (k : ι) : ℝ := cos θ * g₁ k + sin θ * g₂ k
  let K : Set (Fn ι) := {ψ | Bd (n + 1) ψ ∧ ∑ c ∈ ball ι (n + 1), ψ c * ψ c = 1}
  have hK : IsCompact K := by
    refine (isCompact_univ_pi fun _ => isCompact_Icc (a := (-1 : ℝ)) (b := 1)).of_isClosed_subset ?_ ?_
    --> ⊢ IsClosed K
    · refine IsClosed.inter (s₁ := {ψ : Fn ι | Bd (n + 1) ψ}) ?_ (isClosed_eq (by fun_prop) continuous_const)
      --> ⊢ IsClosed {ψ | Bd (n + 1) ψ}
      simp only [Bd, Set.ofPred_forall]
      --> ⊢ IsClosed (⋂ i, ⋂ (_ : n + 1 ≤ deg i), {x | x i = 0})
      exact isClosed_iInter fun c => isClosed_iInter fun _ => isClosed_eq (continuous_apply c) continuous_const
    --> ⊢ K ⊆ Set.univ.pi fun x => Set.Icc (-1) 1
    · intro ψ hψ c _
      --> hc : 0 ≤ c✝;  hS : ∀ (ε : ℝ), 0 ≤ ε → ∑ k, g₁ k ^ 2 / (ω k + ε) ≤ ∑ k, g₂ k ^ 2 / (ω k + ε) + c✝
      --> hneg : en t₀ (E - c✝ / 4) ω g₁ ψ₀ < 0;  hη' : en t₀ (E - c✝ / 4) ω g₁ ψ₀ = -2 * η;  ψ : (ι → ℕ) → ℝ
      --> hψ : ψ ∈ K;  c : ι → ℕ;  a✝ : c ∈ Set.univ  ⊢ ψ c ∈ (fun x => Set.Icc (-1) 1) c
      by_cases hc : c ∈ ball ι (n + 1)
      --> hc : c ∈ ball ι (n + 1)
      · have := (single_le_sum (f := fun c => ψ c * ψ c) (fun _ _ => mul_self_nonneg _) hc).trans_eq hψ.2
        --> this : ψ c * ψ c ≤ 1
        constructor <;> nlinarith
      --> hc : c ∉ ball ι (n + 1)
      · simp [hψ.1.out c hc]
  obtain ⟨⟨t, θ, ψ⟩, ⟨ht, hθ, hψ, hn⟩, hmin⟩ :=
    ((Set.toFinite {τ, -τ}).isCompact.prod ((isCompact_Icc (a := 0) (b := π / 2)).prod hK)).exists_isMinOn
    (f := fun z => ∑ x ∈ ball ι (n + 1), dens z.1 (E - c / 4 * cos z.2.1 ^ 2) ω (g z.2.1) z.2.2 x - η * z.2.1)
    ⟨(t₀, 0, ψ₀), ht₀, ⟨le_rfl, by positivity⟩, hψ₀, by rw [← hψ₀.ip_eq, hn₀]⟩
    (Continuous.continuousOn (by simp only [dens, an, g]; /-> ⊢ Continuous fun z => ∑ x ∈ ball ι (n + 1), ((z.1 * (-1) ^ deg x - (E - c / 4 * cos z.2.1 ^ 2)) * z.2.2 x ^ 2 + ∑ k, (ω k * (√(↑(x k) + 1) * z.2.2 (x + Pi.single k 1)) ^ 2 + (cos z.2.1 * g₁ k + sin z.2.1 * g₂ k) * (z.2.2 x * (√(↑(x k) + 1) * z.2.2 (x + Pi.single k 1))))) - η * z.2.1 -/ fun_prop))
  --> t θ : ℝ;  ψ : Fn ι
  --> hmin : IsMinOn (fun z => ∑ x ∈ ball ι (n + 1), dens z.1 (E - c / 4 * cos z.2.1 ^ 2) ω (g z.2.1) z.2.2 x - η * z.2.1) ({τ, -τ} ×ˢ Set.Icc 0 (π / 2) ×ˢ K) (t, θ, ψ)
  --> ht : (t, θ, ψ).1 ∈ {τ, -τ};  hθ : (t, θ, ψ).2.1 ∈ Set.Icc 0 (π / 2);  hψ : Bd (n + 1) (t, θ, ψ).2.2
  --> hn : ∑ c ∈ ball ι (n + 1), (t, θ, ψ).2.2 c * (t, θ, ψ).2.2 c = 1
  dsimp only at ht hθ hψ hn
  --> ht : t ∈ {τ, -τ};  hθ : θ ∈ Set.Icc 0 (π / 2);  hψ : Bd (n + 1) ψ
  --> hn : ∑ c ∈ ball ι (n + 1), ψ c * ψ c = 1
  rw [← hψ.ip_eq] at hn
  --> hn : ip ψ ψ = 1
  have hm (t' θ' φ) (h1 : t' = τ ∨ t' = -τ) (h2 : θ' ∈ Set.Icc 0 (π / 2)) (h3 : Bd (n + 1) φ) (h4 : ip φ φ = 1) :
      en t (E - c / 4 * cos θ ^ 2) ω (g θ) ψ - η * θ ≤ en t' (E - c / 4 * cos θ' ^ 2) ω (g θ') φ - η * θ' := by
    rw [en, en, (hψ.den _ _ _ _).tsum, (h3.den _ _ _ _).tsum]
    --> ⊢ ∑ c_1 ∈ ball ι (n + 1), dens t (E - c / 4 * cos θ ^ 2) ω (g θ) ψ c_1 - η * θ ≤ ∑ c_1 ∈ ball ι (n + 1), dens t' (E - c / 4 * cos θ' ^ 2) ω (g θ') φ c_1 - η * θ'
    exact hmin (a := (t', θ', φ)) ⟨h1, h2, h3, by rw [← h3.ip_eq, h4]⟩
  have hlt : θ < π / 2 := by
    refine hθ.2.lt_of_ne fun he => ?_
    --> he : θ = π / 2  ⊢ False
    have h1 := hm t₀ 0 ψ₀ ht₀ ⟨le_rfl, by positivity⟩ hψ₀ hn₀
    --> h1 : en t (E - c / 4 * cos θ ^ 2) ω (g θ) ψ - η * θ ≤ en t₀ (E - c / 4 * cos 0 ^ 2) ω (g 0) ψ₀ - η * 0
    simp [he, g, hη'] at h1
    --> h1 : 2 * η + en t E ω (fun k => g₂ k) ψ ≤ η * (π / 2)
    nlinarith [h t ht _ ψ hψ, pi_lt_four]
  have hpos (t') (h1 : t' = τ ∨ t' = -τ) : ∀ φ, Bd (n + 1) φ → 0 ≤ en t' (en t 0 ω (g θ) ψ) ω (g θ) φ :=
    of_unit fun φ h3 h4 => by
      --> t' : ℝ;  h1 : t' = τ ∨ t' = -τ;  φ : Fn ι;  h3 : Bd (n + 1) φ;  h4 : ip φ φ = 1
      --> ⊢ 0 ≤ en t' (en t 0 ω (g θ) ψ) ω (g θ) φ
      have := hm t' θ φ h1 hθ h3 h4
      --> this : en t (E - c / 4 * cos θ ^ 2) ω (g θ) ψ - η * θ ≤ en t' (E - c / 4 * cos θ ^ 2) ω (g θ) φ - η * θ
      rw [en_lin hψ _ _ _ (g θ), en_lin h3 _ _ _ (g θ), hn, h4] at this ⊢; /-> this : en t 0 ω 0 ψ - (E - c / 4 * cos θ ^ 2) * 1 + ∑ k, g θ k * ip ψ (an k ψ) - η * θ ≤ en t' 0 ω 0 φ - (E - c / 4 * cos θ ^ 2) * 1 + ∑ k, g θ k * ip φ (an k φ) - η * θ  ⊢ 0 ≤ en t' 0 ω 0 φ - (en t 0 ω 0 ψ - 0 * 1 + ∑ k, g θ k * ip ψ (an k ψ)) * 1 + ∑ k, g θ k * ip φ (an k φ) -/ linarith
  obtain ⟨μ, ε, h3, h4, h5⟩ := pull hω hψ (by rw [en_lin hψ, en_lin hψ _ _ _ (g θ), hn]; ring) (hpos t ht)
    (hpos (-t) (by rcases ht with h | h <;> simp [show t = _ from h]))
  --> μ ε : ↥(ball ι n) → ℝ;  h3 : ∀ (i : ↥(ball ι n)), 0 ≤ μ i ∧ 0 ≤ ε i;  h4 : ∑ i, μ i ≤ ip ψ ψ
  --> h5 : ∀ (k : ι), ip ψ (an k ψ) = -(g θ k / 2) * ∑ i, μ i / (ω k + ε i)
  have hd : HasDerivAt (fun θ => en t (E - c / 4 * cos θ ^ 2) ω (g θ) ψ - η * θ)
      (-(c / 2 * (sin θ * cos θ)) + ∑ k, (-sin θ * g₁ k + cos θ * g₂ k) * ip ψ (an k ψ) - η * 1) θ := by
    simp only [fun θ E => en_lin hψ t E ω (g θ), hn, mul_one (E - _)]
    --> ⊢ HasDerivAt (fun θ => en t 0 ω 0 ψ - (E - c / 4 * cos θ ^ 2) + ∑ k, g θ k * ip ψ (an k ψ) - η * θ) … θ
    refine (HasDerivAt.add ?_ (HasDerivAt.fun_sum fun k _ => ?_)).sub ((hasDerivAt_id θ).const_mul η)
    --> ⊢ HasDerivAt (fun θ => en t 0 ω 0 ψ - (E - c / 4 * cos θ ^ 2)) (-(c / 2 * (sin θ * cos θ))) θ
    · exact (((((hasDerivAt_cos θ).fun_pow 2).const_mul (c / 4)).const_sub E).const_sub _).congr_deriv (by simp; /-> ⊢ c / 4 * (2 * cos θ * sin θ) = c / 2 * (sin θ * cos θ) -/ ring)
    --> k : ι;  x✝ : k ∈ univ
    --> ⊢ HasDerivAt (fun θ => g θ k * ip ψ (an k ψ)) ((-sin θ * g₁ k + cos θ * g₂ k) * ip ψ (an k ψ)) θ
    · exact (((hasDerivAt_cos θ).mul_const _).add ((hasDerivAt_sin θ).mul_const _)).mul_const _
  have hsc : 0 ≤ sin θ * cos θ := mul_nonneg (sin_nonneg_of_nonneg_of_le_pi hθ.1 (by linarith [pi_pos]))
    (cos_nonneg_of_mem_Icc ⟨by linarith [pi_pos, hθ.1], hθ.2⟩)
  have h6 : ∑ k, (-sin θ * g₁ k + cos θ * g₂ k) * ip ψ (an k ψ) =
      sin θ * cos θ / 2 * ∑ i, μ i * (∑ k, g₁ k ^ 2 / (ω k + ε i) - ∑ k, g₂ k ^ 2 / (ω k + ε i)) := by
    simp only [h5, ← sum_sub_distrib, mul_sum]; rw [sum_comm]
    --> ⊢ ∑ y, ∑ x, (-sin θ * g₁ x + cos θ * g₂ x) * (-(g θ x / 2) * (μ y / (ω x + ε y))) = ∑ x, ∑ i, sin θ * cos θ / 2 * (μ x * (g₁ i ^ 2 / (ω i + ε x) - g₂ i ^ 2 / (ω i + ε x)))
    refine sum_congr rfl fun i _ => sum_congr rfl fun k _ => ?_
    --> i : ↥(ball ι n);  x✝¹ : i ∈ univ;  k : ι;  x✝ : k ∈ univ
    --> ⊢ (-sin θ * g₁ k + cos θ * g₂ k) * (-(g θ k / 2) * (μ i / (ω k + ε i))) = sin θ * cos θ / 2 * (μ i * (g₁ k ^ 2 / (ω k + ε i) - g₂ k ^ 2 / (ω k + ε i)))
    simp only [g]
    --> ⊢ (-sin θ * g₁ k + cos θ * g₂ k) * (-((cos θ * g₁ k + sin θ * g₂ k) / 2) * (μ i / (ω k + ε i))) = …
    linear_combination (sin θ ^ 2 - cos θ ^ 2) / 2 * (μ i / (ω k + ε i)) * hg k
  have h7 : ∑ i, μ i * (∑ k, g₁ k ^ 2 / (ω k + ε i) - ∑ k, g₂ k ^ 2 / (ω k + ε i)) ≤ c := by
    refine (sum_le_sum fun i _ => mul_le_mul_of_nonneg_left (sub_le_iff_le_add'.2 (hS _ (h3 i).2)) (h3 i).1).trans ?_
    --> ⊢ ∑ i, μ i * c ≤ c
    rw [← sum_mul]; /-> ⊢ (∑ i, μ i) * c ≤ c -/ nlinarith
  have h8 := ge_of_tendsto (hasDerivAt_iff_tendsto_slope_left_right.1 hd).2 (b := 0) (by
    --> ⊢ ∀ᶠ (c_1 : ℝ) in nhdsWithin θ (Set.Ioi θ), 0 ≤ slope (fun θ => en t (E - c / 4 * cos θ ^ 2) ω (g θ) ψ - η * θ) θ c_1
    filter_upwards [Ioo_mem_nhdsGT hlt] with x hx
    --> x : ℝ;  hx : x ∈ Set.Ioo θ (π / 2)
    --> ⊢ 0 ≤ slope (fun θ => en t (E - c / 4 * cos θ ^ 2) ω (g θ) ψ - η * θ) θ x
    rw [slope_def_field]
    --> ⊢ 0 ≤ (en t (E - c / 4 * cos x ^ 2) ω (g x) ψ - η * x - (… - η * θ)) / (x - θ)
    exact div_nonneg (sub_nonneg.2 (hm t x ψ ht ⟨hθ.1.trans hx.1.le, hx.2.le⟩ hψ hn)) (by linarith [hx.1]))
  --> h8 : 0 ≤ -(c / 2 * (sin θ * cos θ)) + ∑ k, (-sin θ * g₁ k + cos θ * g₂ k) * ip ψ (an k ψ) - η * 1
  rw [h6] at h8; /-> h8 : 0 ≤ -(c / 2 * (sin θ * cos θ)) + sin θ * cos θ / 2 * ∑ i, μ i * (∑ k, g₁ k ^ 2 / (ω k + ε i) - ∑ k, g₂ k ^ 2 / (ω k + ε i)) - η * 1 -/ nlinarith

lemma tsum_elim {n} {F : Fn (ι ⊕ κ)} (h : Bd n F) : ∑' c, F c = ∑' a, ∑' b, F (Sum.elim a b) := by
  let e := (Equiv.sumArrowEquivProdArrow ι κ ℕ).symm
  rw [← e.tsum_eq]
  --> ⊢ ∑' (c : (ι → ℕ) × (κ → ℕ)), F (e c) = ∑' (a : ι → ℕ) (b : κ → ℕ), F (Sum.elim a b)
  exact (e.summable_iff.2 h.summable).tsum_prod
lemma deg_elim (a : ι → ℕ) (b : κ → ℕ) : deg (Sum.elim a b) = deg a + deg b := by simp [deg]
lemma an_inl (k : ι) (ψ : Fn (ι ⊕ κ)) (a b) :
    an (.inl k) ψ (Sum.elim a b) = an k (fun a => ψ (Sum.elim a b)) a := by
  unfold an; congr 2; /-> ⊢ Sum.elim a b + Pi.single (Sum.inl k) 1 = Sum.elim (a + Pi.single k 1) b -/ ext (i | i) <;> simp [Pi.single_apply]
lemma an_inr (k : κ) (ψ : Fn (ι ⊕ κ)) (a b) :
    an (.inr k) ψ (Sum.elim a b) = an k (fun b => ψ (Sum.elim a b)) b := by
  unfold an; congr 2; /-> ⊢ Sum.elim a b + Pi.single (Sum.inr k) 1 = Sum.elim a (b + Pi.single k 1) -/ ext (i | i) <;> simp [Pi.single_apply]

/-- The ground-state energy is monotone in the bath's Stieltjes transform. -/
theorem compare {τ E c : ℝ} {ω₁ g₁ : ι → ℝ} {ω₂ g₂ : κ → ℝ} (h₁ : ∀ k, 0 < ω₁ k) (h₂ : ∀ k, 0 < ω₂ k)
    (hc : 0 ≤ c) (hS : ∀ ε, 0 ≤ ε → ∑ k, g₁ k ^ 2 / (ω₁ k + ε) ≤ ∑ k, g₂ k ^ 2 / (ω₂ k + ε) + c)
    (h : LB τ ω₂ g₂ E) : LB τ ω₁ g₁ (E - c / 4) := by
  have h3 : LB τ (Sum.elim ω₁ ω₂) (Sum.elim 0 g₂) E := by
    intro t ht n ψ hψ
    --> t : ℝ;  ht : t = τ ∨ t = -τ;  n : ℕ;  ψ : Fn (ι ⊕ κ);  hψ : Bd n ψ
    --> ⊢ 0 ≤ en t E (Sum.elim ω₁ ω₂) (Sum.elim 0 g₂) ψ
    rw [en, tsum_elim (hψ.den _ _ _ _)]
    --> ⊢ 0 ≤ ∑' (a : ι → ℕ) (b : κ → ℕ), dens t E (Sum.elim ω₁ ω₂) (Sum.elim 0 g₂) ψ (Sum.elim a b)
    refine tsum_nonneg fun a => ?_
    --> a : ι → ℕ  ⊢ 0 ≤ ∑' (b : κ → ℕ), dens t E (Sum.elim ω₁ ω₂) (Sum.elim 0 g₂) ψ (Sum.elim a b)
    have hs {F : Fn (ι ⊕ κ)} (hF : Bd n F) : Bd n fun b => F (Sum.elim a b) :=
      fun b hb => hF _ (by rw [deg_elim]; /-> F : Fn (ι ⊕ κ);  hF : Bd n F;  b : κ → ℕ;  hb : n ≤ deg b  ⊢ n ≤ deg a + deg b -/ omega)
    refine (h (t * (-1) ^ deg a) ?_ n _ (hs hψ)).trans
      (Summable.tsum_le_tsum (fun b => ?_) ((hs hψ).den _ _ _ _).summable (hs (hψ.den _ _ _ _)).summable)
    --> ⊢ t * (-1) ^ deg a = τ ∨ t * (-1) ^ deg a = -τ
    · rcases neg_one_pow_eq_or ℝ (deg a) with h | h <;> rcases ht with h' | h' <;> simp [h, h']
    --> b : κ → ℕ  ⊢ dens (t * (-1) ^ deg a) E ω₂ g₂ (fun b => ψ (Sum.elim a b)) b ≤ …
    · simp only [dens, Fintype.sum_sum_type, deg_elim, an_inr, pow_add, mul_assoc]; simp
      --> ⊢ 0 ≤ ∑ a₁, ω₁ a₁ * an (Sum.inl a₁) ψ (Sum.elim a b) ^ 2
      exact sum_nonneg fun k _ => mul_nonneg (h₁ k).le (sq_nonneg _)
  have h4 := rotate (g₁ := Sum.elim g₁ 0) (by rintro (k | k); exacts [h₁ k, h₂ k]) hc
    (by rintro (k | k) <;> simp) (by simpa using hS) h3
  --> h4 : LB τ (Sum.elim ω₁ ω₂) (Sum.elim g₁ 0) (E - c / 4)
  intro t ht n ψ hψ
  --> t : ℝ;  ht : t = τ ∨ t = -τ;  n : ℕ;  ψ : Fn ι;  hψ : Bd n ψ  ⊢ 0 ≤ en t (E - c / 4) ω₁ g₁ ψ
  let Ψ : Fn (ι ⊕ κ) := fun c => if c ∘ Sum.inr = 0 then ψ (c ∘ Sum.inl) else 0
  have hΨ : Bd n Ψ := fun c hc => ite_eq_right_iff.2 fun h0 => hψ _ (by
    --> hc✝ : 0 ≤ c✝;  hS : ∀ (ε : ℝ), 0 ≤ ε → ∑ k, g₁ k ^ 2 / (ω₁ k + ε) ≤ ∑ k, g₂ k ^ 2 / (ω₂ k + ε) + c✝
    --> h4 : LB τ (Sum.elim ω₁ ω₂) (Sum.elim g₁ 0) (E - c✝ / 4);  c : ι ⊕ κ → ℕ;  hc : n ≤ deg c
    --> h0 : c ∘ Sum.inr = 0  ⊢ n ≤ deg (c ∘ Sum.inl)
    rw [← Sum.elim_comp_inl_inr c, deg_elim, h0] at hc; /-> hc : n ≤ deg (c ∘ Sum.inl) + deg 0 -/ simpa [deg] using hc)
  refine (h4 t ht n Ψ hΨ).trans_eq ?_
  --> ⊢ en t (E - c / 4) (Sum.elim ω₁ ω₂) (Sum.elim g₁ 0) Ψ = en t (E - c / 4) ω₁ g₁ ψ
  rw [en, tsum_elim (hΨ.den _ _ _ _)]
  --> ⊢ ∑' (a : ι → ℕ) (b : κ → ℕ), dens t (E - c / 4) (Sum.elim ω₁ ω₂) (Sum.elim g₁ 0) Ψ (Sum.elim a b) = en t (E - c / 4) ω₁ g₁ ψ
  refine tsum_congr fun a => ?_
  --> a : ι → ℕ  ⊢ ∑' (b : κ → ℕ), … = dens t (E - c / 4) ω₁ g₁ ψ a
  simp only [dens, Fintype.sum_sum_type, deg_elim, an_inr, an_inl]
  rw [tsum_eq_single 0]
  · simp [Ψ, an, deg]
  · intro b hb; simp [Ψ, an, hb]

lemma LB.mono {τ E E' : ℝ} {ω g : ι → ℝ} (h : LB τ ω g E) (hE : E' ≤ E) : LB τ ω g E' := by
  intro t ht n ψ hψ
  --> t : ℝ;  ht : t = τ ∨ t = -τ;  n : ℕ;  ψ : Fn ι;  hψ : Bd n ψ  ⊢ 0 ≤ en t E' ω g ψ
  have := h t ht n ψ hψ
  --> this : 0 ≤ en t E ω g ψ
  rw [en_lin hψ] at this ⊢; /-> this : 0 ≤ en t 0 ω 0 ψ - E * ip ψ ψ + ∑ k, g k * ip ψ (an k ψ)  ⊢ 0 ≤ en t 0 ω 0 ψ - E' * ip ψ ψ + ∑ k, g k * ip ψ (an k ψ) -/ nlinarith [ip_nonneg ψ]

lemma en_alt {n} {ψ : Fn ι} (h : Bd n ψ) (t E ω g) : en t E ω g ψ = ∑ c ∈ ball ι n,
    ((t * (-1) ^ deg c - E) * (ψ c * ψ c) + ∑ k, (ω k * (ψ c * (c k * ψ c)) + g k * (ψ c * an k ψ c))) := by
  rw [en_eq h]
  --> ⊢ ∑ c ∈ ball ι n, … + ∑ k, (ω k * ip (an k ψ) (an k ψ) + g k * ip ψ (an k ψ)) = ∑ c ∈ ball ι n, ((t * (-1) ^ deg c - E) * (ψ c * ψ c) + …)
  simp only [← ip_cr, h.ip_eq, cr_an, ← sum_add_distrib, mul_sum]
  --> ⊢ … + ∑ x, ∑ x_1 ∈ ball ι n, (ω x * (ψ x_1 * (↑(x_1 x) * ψ x_1)) + g x * (ψ x_1 * an x ψ x_1)) = …
  rw [sum_comm, ← sum_add_distrib]

def part {N} (ψ : Wavefunction N) (σ : ℝ) : Fn (Fin N) := fun c => ψ (true, c) + σ * (-1) ^ deg c * ψ (false, c)

lemma parity {N} (ψ : Wavefunction N) (E : ℝ) : (∃ n, ∀ σ, Bd n (part ψ σ)) ∧
    2 * (energy ψ - E * normSquared ψ) =
    en (-(tunnelling / 2)) E frequency coupling (part ψ 1) + en (tunnelling / 2) E frequency coupling (part ψ (-1)) := by
  obtain ⟨n, hn⟩ : ∃ n, ∀ s ∈ ψ.support, deg s.2 < n :=
    ⟨ψ.support.sup (deg ·.2) + 1, fun s hs => Nat.lt_succ_of_le (le_sup (f := (deg ·.2)) hs)⟩
  have h0 (b c) (hc : n ≤ deg c) : ψ (b, c) = 0 := by
    by_contra h; /-> h : ¬ψ (b, c) = 0  ⊢ False -/ exact absurd (hn (b, c) (by simpa using h)) (by simpa using hc)
  have hb (σ) : Bd n (part ψ σ) := fun c hc => by simp [part, h0 _ c hc]
  have hsub : ψ.support ⊆ univ ×ˢ ball (Fin N) n := fun s hs => by simp [mem_ball, hn s hs]
  refine ⟨⟨n, hb⟩, ?_⟩
  --> ⊢ 2 * (energy ψ - E * normSquared ψ) = en (-(tunnelling / 2)) E frequency coupling (part ψ 1) + en (tunnelling / 2) E frequency coupling (part ψ (-1))
  rw [en_alt (hb _), en_alt (hb _), energy, normSquared, mul_sum, ← sum_sub_distrib,
    sum_subset hsub (fun ⟨b, c⟩ _ hs => by simp [Finsupp.notMem_support_iff.1 hs]),
    sum_product_right, mul_sum, ← sum_add_distrib]
  refine sum_congr rfl fun c _ => ?_
  --> c : Fin N → ℕ;  x✝ : c ∈ ball (Fin N) n  ⊢ (long)
  have key (u v a b p q : ℝ) (f₁ f₂ f₃ f₄ : Fin N → ℝ) (h : 2 * (u * a - E * u ^ 2 + v * b - E * v ^ 2) = p + q)
      (hf : ∀ k, 2 * u * f₁ k + 2 * v * f₂ k = f₃ k + f₄ k) :
      2 * (u * (a + ∑ k, f₁ k) - E * u ^ 2 + (v * (b + ∑ k, f₂ k) - E * v ^ 2)) = p + ∑ k, f₃ k + (q + ∑ k, f₄ k) := by
    have := Fintype.sum_congr _ _ hf
    --> this : ∑ a, (2 * u * f₁ a + 2 * v * f₂ a) = ∑ a, (f₃ a + f₄ a)
    simp only [sum_add_distrib, ← mul_sum] at this; /-> this : 2 * u * ∑ i, f₁ i + 2 * v * ∑ i, f₂ i = ∑ x, f₃ x + ∑ x, f₄ x -/ linarith
  rw [Fintype.sum_bool]
  refine key _ _ _ _ _ _ _ _ _ _ ?_ fun k => ?_ <;>
    rcases neg_one_pow_eq_or ℝ (deg c) with h | h <;> simp [part, an, deg_add, pow_succ, h] <;> ring

theorem claim_iff (E : ℝ) : Claim E ↔ ∀ᶠ N : ℕ in Filter.atTop, LB (tunnelling / 2) (@frequency N) coupling E := by
  refine Filter.eventually_congr (.of_forall fun N => ⟨fun h t ht n φ hφ => ?_, fun h ψ => ?_⟩)
  --> N : ℕ;  h : ∀ (ψ : Wavefunction N), E * normSquared ψ ≤ energy ψ;  t : ℝ
  --> ht : t = tunnelling / 2 ∨ t = -(tunnelling / 2);  n : ℕ;  φ : Fn (Fin N);  hφ : Bd n φ
  --> ⊢ 0 ≤ en t E frequency coupling φ
  · let ψ (σ : ℝ) : Wavefunction N := Finsupp.onFinset (univ ×ˢ ball (Fin N) n)
      (fun s => (if s.1 then 1 else σ * (-1) ^ deg s.2) * φ s.2 / 2) (fun s hs => by
        --> σ : ℝ;  s : Bool × (Fin N → ℕ);  hs : (if s.1 = true then 1 else σ * (-1) ^ deg s.2) * φ s.2 / 2 ≠ 0
        --> ⊢ s ∈ univ ×ˢ ball (Fin N) n
        by_contra hc; /-> hc : s ∉ univ ×ˢ ball (Fin N) n  ⊢ False -/ exact hs (by simp [hφ.out s.2 (by simpa using hc)]))
    have hp (σ ρ) : part (ψ σ) ρ = ((1 + σ * ρ) / 2) • φ := by
      ext c; /-> c : Fin N → ℕ  ⊢ part (ψ σ) ρ c = (((1 + σ * ρ) / 2) • φ) c -/ rcases neg_one_pow_eq_or ℝ (deg c) with h | h <;> simp [part, ψ, h] <;> ring
    have hz (t) : en t E (@frequency N) coupling 0 = 0 := by simp [en, dens, an]
    have h1 := (parity (ψ 1) E).2
    --> h1 : 2 * (energy (ψ 1) - E * normSquared (ψ 1)) = en (-(tunnelling / 2)) E frequency coupling (part (ψ 1) 1) + en (tunnelling / 2) E frequency coupling (part (ψ 1) (-1))
    have h2 := (parity (ψ (-1)) E).2
    --> h2 : 2 * (energy (ψ (-1)) - E * normSquared (ψ (-1))) = en (-(tunnelling / 2)) E frequency coupling (part (ψ (-1)) 1) + en (tunnelling / 2) E frequency coupling (part (ψ (-1)) (-1))
    norm_num [hp, hz] at h1 h2
    --> h1 : 2 * (energy (ψ 1) - E * normSquared (ψ 1)) = en (-(tunnelling / 2)) E frequency coupling φ
    --> h2 : 2 * (energy (ψ (-1)) - E * normSquared (ψ (-1))) = en (tunnelling / 2) E frequency coupling φ
    rcases ht with rfl | rfl <;> linarith [h (ψ 1), h (ψ (-1))]
  --> N : ℕ;  h : LB (tunnelling / 2) frequency coupling E;  ψ : Wavefunction N
  --> ⊢ E * normSquared ψ ≤ energy ψ
  · obtain ⟨⟨n, hn⟩, h1⟩ := parity ψ E
    --> h1 : 2 * (energy ψ - E * normSquared ψ) = en (-(tunnelling / 2)) E frequency coupling (part ψ 1) + en (tunnelling / 2) E frequency coupling (part ψ (-1))
    --> n : ℕ;  hn : ∀ (σ : ℝ), Bd n (part ψ σ)
    linarith [h _ (.inl rfl) n _ (hn (-1)), h _ (.inr rfl) n _ (hn 1)]

end
end SB

/-! ## From the continuum to a finite bath -/
namespace SB
open Finset Filter
noncomputable section

/-- `s S(x) - x S'(x)`, for `S(x) = c + ∑ w / (ω + x)`. The continuum has `1 / (1 + x)`. -/
def rB (M : ℕ) (s c : ℝ) (ω w : ℕ → ℝ) (x : ℝ) : ℝ :=
  s * c + ∑ j ∈ range M, w j * (s / (x + ω j) + x / (x + ω j) ^ 2)

lemma square_poles {M} {ω : ℕ → ℝ} (hω : ∀ j < M, 0 < ω j) (hd : ∀ j < M, ∀ l < M, l = j ∨ ω l ≠ ω j)
    (A : ℕ → ℝ) {x : ℝ} (hx : 0 ≤ x) : 0 ≤ A M ^ 2 + ∑ j ∈ range M,
      (2 * A j * (A M + ∑ l ∈ range M, if l = j then 0 else A l / (ω l - ω j)) / (x + ω j) + A j ^ 2 / (x + ω j) ^ 2) := by
  let u (j) := A j / (x + ω j)
  let q (j l) := u j * if l = j then 0 else A l / (ω l - ω j)
  have h1 : (∑ j ∈ range M, u j) * ∑ j ∈ range M, u j =
      ∑ j ∈ range M, ∑ l ∈ range M, (q j l + q l j + if l = j then u j ^ 2 else 0) := by
    rw [sum_mul_sum]
    --> ⊢ ∑ i ∈ range M, ∑ j ∈ range M, u i * u j = …
    refine sum_congr rfl fun j hj => sum_congr rfl fun l hl => ?_
    --> j : ℕ;  hj : j ∈ range M;  l : ℕ;  hl : l ∈ range M
    --> ⊢ u j * u l = q j l + q l j + if l = j then u j ^ 2 else 0
    rw [mem_range] at hj hl
    --> hj : j < M;  hl : l < M
    by_cases h : l = j
    --> h : l = j
    · simp [q, h, sq]
    --> h : ¬l = j
    have h2 := sub_ne_zero.2 ((hd j hj l hl).resolve_left h)
    --> h2 : ω l - ω j ≠ 0
    have h3 := sub_ne_zero.2 ((hd j hj l hl).resolve_left h).symm
    --> h3 : ω j - ω l ≠ 0
    have := hω j hj; have := hω l hl
    --> this✝ : 0 < ω j;  this : 0 < ω l
    simp only [q, u, h, Ne.symm h, if_false]; field_simp; /-> ⊢ A j * A l * (ω l - ω j) * (ω j - ω l) = A j * A l * ((x + ω l) * (ω j - ω l) + (x + ω j) * (ω l - ω j)) + (x + ω j) * (x + ω l) * (ω l - ω j) * (ω j - ω l) * 0 -/ ring
  simp only [sum_add_distrib] at h1
  --> h1 : … = ∑ x ∈ range M, ∑ x_1 ∈ range M, q x x_1 + ∑ x ∈ range M, ∑ x_1 ∈ range M, q x_1 x + ∑ x ∈ range M, ∑ x_1 ∈ range M, if x_1 = x then u x ^ 2 else 0
  rw [sum_comm (f := fun j l => q l j), sum_congr rfl fun j hj => sum_ite_eq_of_mem' (range M) j _ hj] at h1
  --> h1 : … = … + ∑ y ∈ range M, ∑ x ∈ range M, q y x + ∑ j ∈ range M, u j ^ 2
  refine (sq_nonneg (A M + ∑ j ∈ range M, u j)).trans_eq ?_
  --> ⊢ (A M + ∑ j ∈ range M, u j) ^ 2 = …
  rw [add_sq, sq (∑ _ ∈ _, _), h1, add_assoc]; congr 1
  --> ⊢ 2 * A M * ∑ j ∈ range M, u j + (∑ x ∈ range M, ∑ x_1 ∈ range M, q x x_1 + ∑ y ∈ range M, ∑ x ∈ range M, q y x + ∑ j ∈ range M, u j ^ 2) = …
  rw [mul_sum, ← sum_add_distrib, ← sum_add_distrib, ← sum_add_distrib]
  --> ⊢ ∑ x ∈ range M, (2 * A M * u x + (∑ x_1 ∈ range M, q x x_1 + ∑ x_1 ∈ range M, q x x_1 + u x ^ 2)) = …
  refine sum_congr rfl fun j _ => ?_
  --> j : ℕ;  x✝ : j ∈ range M
  --> ⊢ 2 * A M * u j + (∑ x ∈ range M, q j x + ∑ x ∈ range M, q j x + u j ^ 2) = … + A j ^ 2 / (x + ω j) ^ 2
  simp only [q, u, ← mul_sum, div_pow]; /-> ⊢ 2 * A M * (A j / (x + ω j)) + (((A j / (x + ω j) * ∑ i ∈ range M, if i = j then 0 else A i / (ω i - ω j)) + A j / (x + ω j) * ∑ i ∈ range M, if i = j then 0 else A i / (ω i - ω j)) + A j ^ 2 / (x + ω j) ^ 2) = 2 * A j * (A M + ∑ i ∈ range M, if i = j then 0 else A i / (ω i - ω j)) / (x + ω j) + A j ^ 2 / (x + ω j) ^ 2 -/ ring

lemma sos {M} {σ s c : ℝ} {ω w A B a b : ℕ → ℝ} (hω : ∀ j < M, 0 < ω j) (hd : ∀ j < M, ∀ l < M, l = j ∨ ω l ≠ ω j)
    (ha : ∀ j, a j = 2 * A j * (A M + ∑ l ∈ range M, if l = j then 0 else A l / (ω l - ω j)))
    (hb : ∀ j, b j = 2 * B j * (B M + ∑ l ∈ range M, if l = j then 0 else B l / (ω l - ω j)))
    (h1 : B M ^ 2 ≤ σ * s * c)
    (h2 : ∑ j ∈ range M, (|σ * w j * ((s + 1) * (1 - ω j) - ω j) - a j + ω j * b j - B j ^ 2| / ω j +
      |ω j * B j ^ 2 - A j ^ 2 - σ * w j * ω j * (1 - ω j)| / ω j ^ 2 + b j - σ * (s + 1) * w j) ≤ σ * (s * c - 1) - A M ^ 2)
    (x : ℝ) (hx : 0 ≤ x) : 0 ≤ σ * ((1 + x) * rB M s c ω w x - 1) := by
  have hA := square_poles hω hd A hx
  --> hA : 0 ≤ A M ^ 2 + ∑ j ∈ range M, (2 * A j * (A M + ∑ l ∈ range M, if l = j then 0 else A l / (ω l - ω j)) / (x + ω j) + A j ^ 2 / (x + ω j) ^ 2)
  have hB := mul_nonneg hx (square_poles hω hd B hx)
  --> hB : 0 ≤ x * (B M ^ 2 + ∑ j ∈ range M, (2 * B j * (B M + ∑ l ∈ range M, if l = j then 0 else B l / (ω l - ω j)) / (x + ω j) + B j ^ 2 / (x + ω j) ^ 2))
  simp only [← ha] at hA; simp only [← hb] at hB
  --> hA : 0 ≤ A M ^ 2 + ∑ x_1 ∈ range M, (a x_1 / (x + ω x_1) + A x_1 ^ 2 / (x + ω x_1) ^ 2)
  --> hB : 0 ≤ x * (B M ^ 2 + ∑ x_1 ∈ range M, (b x_1 / (x + ω x_1) + B x_1 ^ 2 / (x + ω x_1) ^ 2))
  have h3 := le_trans (sum_le_sum (f := fun j => (a j / (x + ω j) + A j ^ 2 / (x + ω j) ^ 2) +
    x * (b j / (x + ω j) + B j ^ 2 / (x + ω j) ^ 2) - σ * (1 + x) * (w j * (s / (x + ω j) + x / (x + ω j) ^ 2))) fun j hj => by
      --> j : ℕ;  hj : j ∈ range M
      --> ⊢ a j / (x + ω j) + A j ^ 2 / (x + ω j) ^ 2 + x * (b j / (x + ω j) + B j ^ 2 / (x + ω j) ^ 2) - σ * (1 + x) * (w j * (s / (x + ω j) + x / (x + ω j) ^ 2)) ≤ |σ * w j * ((s + 1) * (1 - ω j) - ω j) - a j + ω j * b j - B j ^ 2| / ω j + |ω j * B j ^ 2 - A j ^ 2 - σ * w j * ω j * (1 - ω j)| / ω j ^ 2 + b j - σ * (s + 1) * w j
      have := hω j (mem_range.1 hj)
      --> this : 0 < ω j
      refine le_trans (le_of_eq ?_) (sub_le_sub_right (add_le_add (add_le_add
        (div_le_div₀ (abs_nonneg _) (neg_le_abs _) this (show ω j ≤ x + ω j by linarith))
        (div_le_div₀ (abs_nonneg _) (neg_le_abs _) (by positivity) (show ω j ^ 2 ≤ (x + ω j) ^ 2 by nlinarith))) le_rfl) _)
      --> ⊢ … = -(… - B j ^ 2) / (x + ω j) + -(ω j * B j ^ 2 - A j ^ 2 - σ * w j * ω j * (1 - ω j)) / (x + ω j) ^ 2 + b j - σ * (s + 1) * w j
      field_simp; ring) h2
  --> h3 : ∑ i ∈ range M, (a i / (x + ω i) + A i ^ 2 / (x + ω i) ^ 2 + x * (b i / (x + ω i) + B i ^ 2 / (x + ω i) ^ 2) - σ * (1 + x) * (w i * (s / (x + ω i) + x / (x + ω i) ^ 2))) ≤ σ * (s * c - 1) - A M ^ 2
  rw [sum_sub_distrib, sum_add_distrib, ← mul_sum, ← mul_sum] at h3
  --> h3 : ∑ x_1 ∈ range M, (a x_1 / (x + ω x_1) + A x_1 ^ 2 / (x + ω x_1) ^ 2) + x * ∑ i ∈ range M, … - σ * (1 + x) * ∑ i ∈ range M, w i * (s / (x + ω i) + x / (x + ω i) ^ 2) ≤ σ * (s * c - 1) - A M ^ 2
  rw [rB]; /-> ⊢ 0 ≤ σ * ((1 + x) * (s * c + ∑ j ∈ range M, w j * (s / (x + ω j) + x / (x + ω j) ^ 2)) - 1) -/ nlinarith [mul_le_mul_of_nonneg_left h1 hx]

lemma riemann {M} {s c η : ℝ} {ω w : ℕ → ℝ} (hs : 0 < s) (hω : ∀ j < M, 0 < ω j) (hη : 0 < η) :
    ∀ᶠ N : ℕ in atTop, ∀ ε, 0 ≤ ε →
      ((∀ x, 0 ≤ x → 1 ≤ (1 + x) * rB M s c ω w x) →
        ∑ k ∈ range N, (((k + 1 : ℕ) : ℝ) / N) ^ s / ((k + 1 : ℕ) / N + ε) / N ≤ c + ∑ j ∈ range M, w j / (ω j + ε) + η) ∧
      ((∀ x, 0 ≤ x → (1 + x) * rB M s c ω w x ≤ 1) →
        c + ∑ j ∈ range M, w j / (ω j + ε) ≤ ∑ k ∈ range N, (((k + 1 : ℕ) : ℝ) / N) ^ s / ((k + 1 : ℕ) / N + ε) / N + η) := by
  obtain ⟨m, hm1, hm⟩ : ∃ m : ℕ, 1 ≤ m ∧ 1 / (m : ℝ) < η / 3 := by
    obtain ⟨m, hm⟩ := exists_nat_one_div_lt (show 0 < η / 3 by positivity)
    --> m : ℕ;  hm : 1 / (↑m + 1) < η / 3
    exact ⟨m + 1, by omega, by simpa using hm⟩
  have lim (a : ℝ) : Tendsto (fun N : ℕ => (a / N) ^ s) atTop (nhds 0) := by
    simpa [Real.zero_rpow hs.ne'] using (tendsto_const_div_atTop_nhds_zero_nat a).rpow_const (.inr hs.le)
  filter_upwards [eventually_ge_atTop 1, (lim m).eventually_lt_const (show 0 < η / 3 by positivity),
    ((lim 1).mul_const (|c| + ∑ j ∈ range M, |w j| / ω j)).eventually_lt_const (u := η / 3) (by simpa)] with N hN hN1 hN2 ε hε
  --> N : ℕ;  hN : 1 ≤ N;  hN1 : (↑m / ↑N) ^ s < η / 3
  --> hN2 : (1 / ↑N) ^ s * (|c| + ∑ j ∈ range M, |w j| / ω j) < η / 3;  ε : ℝ;  hε : 0 ≤ ε
  have hN0 : (0 : ℝ) < N := by positivity
  let Φ (t : ℝ) := t ^ s * (c + ∑ j ∈ range M, w j / (ω j + ε / t))
  let u (j : ℕ) : ℝ := j / N
  let f (t : ℝ) := t ^ s / (t + ε) / N
  let G (j : ℕ) := u (min j m) ^ s + u j ^ s / m
  have hΦ (t) (ht : 0 < t) : HasDerivAt Φ (t ^ s / t * rB M s c ω w (ε / t)) t := by
    refine ((Real.hasDerivAt_rpow_const (.inl ht.ne')).fun_mul ((HasDerivAt.fun_sum fun j hj =>
      (hasDerivAt_const t (w j)).fun_div (((hasDerivAt_const t ε).fun_div (hasDerivAt_id' t) ht.ne').const_add (ω j))
        (by have := hω j (mem_range.1 hj); positivity)).const_add c)).congr_deriv ?_
    --> ⊢ s * t ^ (s - 1) * (c + ∑ i ∈ range M, w i / (ω i + ε / t)) + t ^ s * ∑ i ∈ range M, (0 * (ω i + ε / t) - w i * ((0 * t - ε * 1) / t ^ 2)) / (ω i + ε / t) ^ 2 = t ^ s / t * rB M s c ω w (ε / t)
    simp only [rB, mul_add _ _ (∑ _ ∈ _, _), mul_sum, add_assoc, ← sum_add_distrib, Real.rpow_sub_one ht.ne']
    --> ⊢ s * (t ^ s / t) * c + ∑ x ∈ range M, (s * (t ^ s / t) * (w x / (ω x + ε / t)) + t ^ s * ((0 * (ω x + ε / t) - w x * ((0 * t - ε * 1) / t ^ 2)) / (ω x + ε / t) ^ 2)) = t ^ s / t * (s * c) + ∑ i ∈ range M, t ^ s / t * (w i * (s / (ε / t + ω i) + ε / t / (ε / t + ω i) ^ 2))
    congr 1; /-> ⊢ s * (t ^ s / t) * c = t ^ s / t * (s * c) -/ ring
    --> ⊢ ∑ x ∈ range M, (s * (t ^ s / t) * (w x / (ω x + ε / t)) + t ^ s * ((0 * (ω x + ε / t) - w x * ((0 * t - ε * 1) / t ^ 2)) / (ω x + ε / t) ^ 2)) = ∑ i ∈ range M, t ^ s / t * (w i * (s / (ε / t + ω i) + ε / t / (ε / t + ω i) ^ 2))
    refine sum_congr rfl fun j hj => ?_
    --> j : ℕ;  hj : j ∈ range M
    --> ⊢ s * (t ^ s / t) * (w j / (ω j + ε / t)) + t ^ s * ((0 * (ω j + ε / t) - w j * ((0 * t - ε * 1) / t ^ 2)) / (ω j + ε / t) ^ 2) = t ^ s / t * (w j * (s / (ε / t + ω j) + ε / t / (ε / t + ω j) ^ 2))
    have := hω j (mem_range.1 hj); field_simp; /-> this : 0 < ω j  ⊢ (s * w j * (t * ω j + ε) + (t * (t * ω j + ε) * 0 - w j * (t * 0 - ε))) * (ε + t * ω j) ^ 2 = w j * (t * ω j + ε) ^ 2 * (s * (ε + t * ω j) + ε) -/ ring
  have hu {i j} (h : i ≤ j) : u i ^ s ≤ u j ^ s := by simp only [u]; /-> ⊢ (↑i / ↑N) ^ s ≤ (↑j / ↑N) ^ s -/ gcongr
  have hG (j) (hj : 1 ≤ j) : (u (j + 1) ^ s - u j ^ s) / j ≤ G (j + 1) - G j := by
    have h0 := sub_nonneg.2 (hu (Nat.le_add_right j 1))
    --> h0 : 0 ≤ u (j + 1) ^ s - u j ^ s
    by_cases h : m ≤ j
    --> h : m ≤ j
    · simp only [G, min_eq_right h, min_eq_right (show m ≤ j + 1 by omega), add_sub_add_left_eq_sub, ← sub_div]; /-> ⊢ (u (j + 1) ^ s - u j ^ s) / ↑j ≤ (u (j + 1) ^ s - u j ^ s) / ↑m -/ gcongr
    --> h : ¬m ≤ j
    · simp only [G, min_eq_left (show j ≤ m by omega), min_eq_left (show j + 1 ≤ m by omega)]
      --> ⊢ (u (j + 1) ^ s - u j ^ s) / ↑j ≤ u (j + 1) ^ s + u (j + 1) ^ s / ↑m - (u j ^ s + u j ^ s / ↑m)
      have := div_nonneg h0 m.cast_nonneg
      --> this : 0 ≤ (u (j + 1) ^ s - u j ^ s) / ↑m
      rw [sub_div] at this
      --> this : 0 ≤ u (j + 1) ^ s / ↑m - u j ^ s / ↑m
      linarith [div_le_self h0 (show (1 : ℝ) ≤ j by exact_mod_cast hj)]
  have hf (j) (hj : 1 ≤ j) (a b) (h1 : u j ≤ a) (h2 : a ≤ b) (h3 : b ≤ u (j + 1)) : f b - f a ≤ G (j + 1) - G j := by
    have h0 : 0 < u j := by positivity
    have ha : 0 < a := by linarith
    have hb : 0 < b := by linarith
    have := sub_nonneg.2 (hu (Nat.le_add_right j 1))
    --> this : 0 ≤ u (j + 1) ^ s - u j ^ s
    calc f b - f a ≤ b ^ s / (a + ε) / N - f a := by simp only [f]; /-> ⊢ b ^ s / (b + ε) / ↑N - a ^ s / (a + ε) / ↑N ≤ b ^ s / (a + ε) / ↑N - a ^ s / (a + ε) / ↑N -/ gcongr
      _ = (b ^ s - a ^ s) / (a + ε) / N := by simp only [f]; /-> ⊢ b ^ s / (a + ε) / ↑N - a ^ s / (a + ε) / ↑N = (b ^ s - a ^ s) / (a + ε) / ↑N -/ ring
      _ ≤ (u (j + 1) ^ s - u j ^ s) / u j / N := by gcongr; /-> ⊢ u j ≤ a + ε -/ linarith
      _ ≤ _ := by rw [div_div, show u j * N = j by simp only [u]; field_simp]; /-> ⊢ (u (j + 1) ^ s - u j ^ s) / ↑j ≤ G (j + 1) - G j -/ exact hG j hj
  have mvt (j) (hj : 1 ≤ j) : ∃ t x, u j ≤ t ∧ t ≤ u (j + 1) ∧ 0 ≤ x ∧ 0 ≤ f t ∧
      Φ (u (j + 1)) - Φ (u j) = f t * ((1 + x) * rB M s c ω w x) := by
    have h0 : 0 < u j := by positivity
    have h1 : u (j + 1) - u j = 1 / N := by simp [u]; /-> ⊢ (↑j + 1) / ↑N - ↑j / ↑N = (↑N)⁻¹ -/ ring
    obtain ⟨t, ht, h⟩ := exists_hasDerivAt_eq_slope Φ _ (sub_pos.1 (by rw [h1]; /-> ⊢ 0 < 1 / ↑N -/ positivity))
      (fun t ht => (hΦ t (h0.trans_le ht.1)).continuousAt.continuousWithinAt) (fun t ht => hΦ t (h0.trans ht.1))
    --> t : ℝ;  ht : t ∈ Set.Ioo (u j) (u (j + 1))
    --> h : t ^ s / t * rB M s c ω w (ε / t) = (Φ (u (j + 1)) - Φ (u j)) / (u (j + 1) - u j)
    have := h0.trans ht.1
    --> this : 0 < t
    refine ⟨t, ε / t, ht.1.le, ht.2.le, by positivity, by positivity, ?_⟩
    --> ⊢ Φ (u (j + 1)) - Φ (u j) = f t * ((1 + ε / t) * rB M s c ω w (ε / t))
    rw [h1, eq_div_iff (by positivity)] at h
    --> h : t ^ s / t * rB M s c ω w (ε / t) * (1 / ↑N) = Φ (u (j + 1)) - Φ (u j)
    rw [← h]; simp only [f]; /-> ⊢ t ^ s / t * rB M s c ω w (ε / t) * (1 / ↑N) = t ^ s / (t + ε) / ↑N * ((1 + ε / t) * rB M s c ω w (ε / t)) -/ field_simp
  have hu1 : u 1 = 1 / N := by simp [u]
  have hG1 : 0 ≤ f (u 1) ∧ f (u 1) ≤ G 1 := by
    refine ⟨by positivity, ?_⟩
    --> ⊢ f (u 1) ≤ G 1
    simp only [f, G, min_eq_left hm1, div_div]
    --> ⊢ u 1 ^ s / ((u 1 + ε) * ↑N) ≤ u 1 ^ s + u 1 ^ s / ↑m
    refine (div_le_self (by positivity) ?_).trans (le_add_of_nonneg_right (by positivity))
    --> ⊢ 1 ≤ (u 1 + ε) * ↑N
    rw [hu1, add_mul, one_div_mul_cancel hN0.ne']; /-> ⊢ 1 ≤ 1 + ε * ↑N -/ exact le_add_of_nonneg_right (by positivity)
  have huN : u N = 1 := div_self hN0.ne'
  have hGN : G N < 2 * η / 3 := by
    simp only [G, huN, Real.one_rpow]; /-> ⊢ u (min N m) ^ s + 1 / ↑m < 2 * η / 3 -/ linarith [(hu (min_le_right N m)).trans_lt hN1]
  have hΦN : Φ (u N) = c + ∑ j ∈ range M, w j / (ω j + ε) := by simp [Φ, huN]
  have hΦ1 : |Φ (u 1)| < η / 3 := by
    refine lt_of_le_of_lt ?_ hN2
    --> ⊢ |Φ (u 1)| ≤ (1 / ↑N) ^ s * (|c| + ∑ j ∈ range M, |w j| / ω j)
    simp only [Φ, hu1]; rw [abs_mul, abs_of_nonneg (by positivity)]; gcongr
    --> ⊢ |c + ∑ j ∈ range M, w j / (ω j + ε / (1 / ↑N))| ≤ |c| + ∑ j ∈ range M, |w j| / ω j
    refine (abs_add_le _ _).trans (add_le_add le_rfl ((abs_sum_le_sum_abs _ _).trans (sum_le_sum fun j hj => ?_)))
    --> j : ℕ;  hj : j ∈ range M  ⊢ |w j / (ω j + ε / (1 / ↑N))| ≤ |w j| / ω j
    have := hω j (mem_range.1 hj)
    --> this : 0 < ω j
    rw [abs_div, abs_of_nonneg (a := _ + _) (by positivity)]; gcongr; /-> ⊢ ω j ≤ ω j + ε / (1 / ↑N) -/ exact le_add_of_nonneg_right (by positivity)
  rw [abs_lt] at hΦ1
  --> hΦ1 : -(η / 3) < Φ (u 1) ∧ Φ (u 1) < η / 3
  constructor <;> intro hr
  --> hr : ∀ (x : ℝ), 0 ≤ x → 1 ≤ (1 + x) * rB M s c ω w x
  --> ⊢ ∑ k ∈ range N, (↑(k + 1) / ↑N) ^ s / (↑(k + 1) / ↑N + ε) / ↑N ≤ c + ∑ j ∈ range M, w j / (ω j + ε) + η
  · have (j) (hj : 1 ≤ j) : ∑ k ∈ range j, f (u (k + 1)) ≤ Φ (u j) - Φ (u 1) + G j := by
      induction j, hj using Nat.le_induction with
      --> ⊢ ∑ k ∈ range 1, f (u (k + 1)) ≤ Φ (u 1) - Φ (u 1) + G 1
      | base => simpa using hG1.2
      | succ j hj ih =>
        --> ih : ∑ k ∈ range j, f (u (k + 1)) ≤ Φ (u j) - Φ (u 1) + G j
        --> ⊢ ∑ k ∈ range (j + 1), f (u (k + 1)) ≤ Φ (u (j + 1)) - Φ (u 1) + G (j + 1)
        obtain ⟨t, x, h1, h2, h3, h4, h5⟩ := mvt j hj
        --> t x : ℝ;  h1 : u j ≤ t;  h2 : t ≤ u (j + 1);  h3 : 0 ≤ x;  h4 : 0 ≤ f t
        --> h5 : Φ (u (j + 1)) - Φ (u j) = f t * ((1 + x) * rB M s c ω w x)
        rw [sum_range_succ]; /-> ⊢ ∑ x ∈ range j, f (u (x + 1)) + f (u (j + 1)) ≤ Φ (u (j + 1)) - Φ (u 1) + G (j + 1) -/ linarith [hf j hj _ _ h1 h2 le_rfl, mul_le_mul_of_nonneg_left (hr x h3) h4]
    exact (this N hN).trans (by linarith)
  --> hr : ∀ (x : ℝ), 0 ≤ x → (1 + x) * rB M s c ω w x ≤ 1
  --> ⊢ c + ∑ j ∈ range M, w j / (ω j + ε) ≤ ∑ k ∈ range N, (↑(k + 1) / ↑N) ^ s / (↑(k + 1) / ↑N + ε) / ↑N + η
  · have (j) (hj : 1 ≤ j) : Φ (u j) - Φ (u 1) + f (u j) ≤ ∑ k ∈ range j, f (u (k + 1)) + G j := by
      induction j, hj using Nat.le_induction with
      --> ⊢ Φ (u 1) - Φ (u 1) + f (u 1) ≤ ∑ k ∈ range 1, f (u (k + 1)) + G 1
      | base => simpa using hG1.1.trans hG1.2
      | succ j hj ih =>
        --> ih : Φ (u j) - Φ (u 1) + f (u j) ≤ ∑ k ∈ range j, f (u (k + 1)) + G j
        --> ⊢ Φ (u (j + 1)) - Φ (u 1) + f (u (j + 1)) ≤ ∑ k ∈ range (j + 1), f (u (k + 1)) + G (j + 1)
        obtain ⟨t, x, h1, h2, h3, h4, h5⟩ := mvt j hj
        --> t x : ℝ;  h1 : u j ≤ t;  h2 : t ≤ u (j + 1);  h3 : 0 ≤ x;  h4 : 0 ≤ f t
        --> h5 : Φ (u (j + 1)) - Φ (u j) = f t * ((1 + x) * rB M s c ω w x)
        rw [sum_range_succ]; /-> ⊢ Φ (u (j + 1)) - Φ (u 1) + f (u (j + 1)) ≤ ∑ x ∈ range j, f (u (x + 1)) + f (u (j + 1)) + G (j + 1) -/ linarith [hf j hj _ _ le_rfl h1 h2, mul_le_mul_of_nonneg_left (hr x h3) h4]
    change _ ≤ ∑ k ∈ range N, f (u (k + 1)) + η
    --> ⊢ c + ∑ j ∈ range M, w j / (ω j + ε) ≤ ∑ k ∈ range N, f (u (k + 1)) + η
    linarith [this N hN, show 0 ≤ f (u N) by positivity]

/-- The couplings of a finite bath. -/
def gB (M : ℕ) (w : ℕ → ℝ) (j : Fin M) : ℝ := √(2 * dissipation * w j)

lemma sum_coupling (N : ℕ) (ε : ℝ) (hα : 0 ≤ dissipation) : ∑ k : Fin N, coupling k ^ 2 / (frequency k + ε) =
    2 * dissipation * ∑ k ∈ range N, (((k + 1 : ℕ) : ℝ) / N) ^ exponent / ((k + 1 : ℕ) / N + ε) / N := by
  rw [sum_range, mul_sum]; refine sum_congr rfl fun k _ => ?_
  --> k : Fin N;  x✝ : k ∈ univ
  --> ⊢ coupling k ^ 2 / (frequency k + ε) = 2 * dissipation * ((↑(↑k + 1) / ↑N) ^ exponent / (↑(↑k + 1) / ↑N + ε) / ↑N)
  rw [coupling, frequency, Real.sq_sqrt (by positivity)]; push_cast; /-> ⊢ 2 * dissipation * ((↑↑k + 1) / ↑N) ^ exponent / ↑N / ((↑↑k + 1) / ↑N + ε) = 2 * dissipation * (((↑↑k + 1) / ↑N) ^ exponent / ((↑↑k + 1) / ↑N + ε) / ↑N) -/ ring
lemma sum_gB {M} {w : ℕ → ℝ} (ω : ℕ → ℝ) (ε : ℝ) (hα : 0 ≤ dissipation) (hw : ∀ j < M, 0 ≤ w j) :
    ∑ k, gB M w k ^ 2 / (ω k + ε) = 2 * dissipation * ∑ j ∈ range M, w j / (ω j + ε) := by
  rw [sum_range, mul_sum]; refine sum_congr rfl fun k _ => ?_
  --> k : Fin M;  x✝ : k ∈ univ  ⊢ gB M w k ^ 2 / (ω ↑k + ε) = 2 * dissipation * (w ↑k / (ω ↑k + ε))
  have := hw k k.2
  --> this : 0 ≤ w ↑k
  rw [gB, Real.sq_sqrt (by positivity)]; /-> ⊢ 2 * dissipation * w ↑k / (ω ↑k + ε) = 2 * dissipation * (w ↑k / (ω ↑k + ε)) -/ ring
lemma frequency_pos {N} (k : Fin N) : 0 < frequency k := by have := k.pos; unfold frequency; /-> this : 0 < N  ⊢ 0 < (↑↑k + 1) / ↑N -/ positivity

theorem claim_of {M} {c E b : ℝ} {ω w : ℕ → ℝ} (hs : 0 < exponent) (hα : 0 ≤ dissipation) (hω : ∀ j < M, 0 < ω j)
    (hw : ∀ j < M, 0 ≤ w j) (hc : 0 ≤ c) (hr : ∀ x, 0 ≤ x → 1 ≤ (1 + x) * rB M exponent c ω w x)
    (h : LB (tunnelling / 2) (fun j : Fin M => ω j) (gB M w) E) (hb : b < E - dissipation * c / 2) : Claim b := by
  obtain ⟨η, hη, h1⟩ := exists_pos_mul_lt (sub_pos.2 hb) (dissipation / 2)
  --> η : ℝ;  hη : 0 < η;  h1 : dissipation / 2 * η < E - dissipation * c / 2 - b
  rw [claim_iff]
  --> ⊢ ∀ᶠ (N : ℕ) in atTop, LB (tunnelling / 2) frequency coupling b
  filter_upwards [riemann (c := c) (w := w) hs hω hη] with N hN
  --> N : ℕ
  --> hN : ∀ (ε : ℝ), 0 ≤ ε → ((∀ (x : ℝ), 0 ≤ x → 1 ≤ (1 + x) * rB M exponent c ω w x) → ∑ k ∈ range N, (↑(k + 1) / ↑N) ^ exponent / (↑(k + 1) / ↑N + ε) / ↑N ≤ c + ∑ j ∈ range M, w j / (ω j + ε) + η) ∧ ((∀ (x : ℝ), 0 ≤ x → (1 + x) * rB M exponent c ω w x ≤ 1) → c + ∑ j ∈ range M, w j / (ω j + ε) ≤ ∑ k ∈ range N, (↑(k + 1) / ↑N) ^ exponent / (↑(k + 1) / ↑N + ε) / ↑N + η)
  refine (compare (c := 2 * dissipation * (c + η)) frequency_pos (fun j : Fin M => hω j j.2) (by positivity) (fun ε hε => ?_) h).mono (by linarith)
  --> ε : ℝ;  hε : 0 ≤ ε
  --> ⊢ ∑ k, coupling k ^ 2 / (frequency k + ε) ≤ ∑ k, gB M w k ^ 2 / (ω ↑k + ε) + 2 * dissipation * (c + η)
  rw [sum_coupling _ _ hα, sum_gB _ _ hα hw]; /-> ⊢ 2 * dissipation * ∑ k ∈ range N, (↑(k + 1) / ↑N) ^ exponent / (↑(k + 1) / ↑N + ε) / ↑N ≤ 2 * dissipation * ∑ j ∈ range M, w j / (ω j + ε) + 2 * dissipation * (c + η) -/ nlinarith [(hN ε hε).1 hr]

theorem not_claim_of {M} {c E b : ℝ} {ω w : ℕ → ℝ} (hs : 0 < exponent) (hα : 0 ≤ dissipation) (hω : ∀ j < M, 0 < ω j)
    (hw : ∀ j < M, 0 ≤ w j) (hc : c ≤ 0) (hr : ∀ x, 0 ≤ x → (1 + x) * rB M exponent c ω w x ≤ 1)
    (h : ¬LB (tunnelling / 2) (fun j : Fin M => ω j) (gB M w) E) (hb : E - dissipation * c / 2 < b) : ¬Claim b := by
  obtain ⟨η, hη, h1⟩ := exists_pos_mul_lt (sub_pos.2 hb) (dissipation / 2)
  --> η : ℝ;  hη : 0 < η;  h1 : dissipation / 2 * η < b - (E - dissipation * c / 2)
  rw [claim_iff]; intro h2
  --> h2 : ∀ᶠ (N : ℕ) in atTop, LB (tunnelling / 2) frequency coupling b  ⊢ False
  obtain ⟨N, h3, hN⟩ := (h2.and (riemann (c := c) (w := w) hs hω hη)).exists
  --> N : ℕ;  h3 : LB (tunnelling / 2) frequency coupling b
  --> hN : ∀ (ε : ℝ), 0 ≤ ε → ((∀ (x : ℝ), 0 ≤ x → 1 ≤ (1 + x) * rB M exponent c ω w x) → ∑ k ∈ range N, (↑(k + 1) / ↑N) ^ exponent / (↑(k + 1) / ↑N + ε) / ↑N ≤ c + ∑ j ∈ range M, w j / (ω j + ε) + η) ∧ ((∀ (x : ℝ), 0 ≤ x → (1 + x) * rB M exponent c ω w x ≤ 1) → c + ∑ j ∈ range M, w j / (ω j + ε) ≤ ∑ k ∈ range N, (↑(k + 1) / ↑N) ^ exponent / (↑(k + 1) / ↑N + ε) / ↑N + η)
  refine h ((compare (c := 2 * dissipation * (η - c)) (fun j : Fin M => hω j j.2) frequency_pos (by nlinarith) (fun ε hε => ?_) h3).mono (by linarith))
  --> ε : ℝ;  hε : 0 ≤ ε
  --> ⊢ ∑ k, gB M w k ^ 2 / (ω ↑k + ε) ≤ ∑ k, coupling k ^ 2 / (frequency k + ε) + 2 * dissipation * (η - c)
  rw [sum_coupling _ _ hα, sum_gB _ _ hα hw]; /-> ⊢ 2 * dissipation * ∑ j ∈ range M, w j / (ω j + ε) ≤ 2 * dissipation * ∑ k ∈ range N, (↑(k + 1) / ↑N) ^ exponent / (↑(k + 1) / ↑N + ε) / ↑N + 2 * dissipation * (η - c) -/ nlinarith [(hN ε hε).2 hr]

/-! ## Adding one mode at a time -/

/-- The energy of the first `k` modes, with each mode's terms completed to a square. -/
def eK (E : ℝ) (ω l : ℕ → ℝ) {k : ℕ} (p : ℕ) (x : Fn (Fin k)) : ℝ :=
  ∑' c, ((-(tunnelling / 2) * (-1) ^ (p + deg c) - E) * x c ^ 2 + ∑ j : Fin k, ω j * (an j x c + l j * x c) ^ 2)

def slice {k} (n : ℕ) : Fn (Fin (k + 1)) →ₗ[ℝ] Fn (Fin k) := LinearMap.funLeft ℝ ℝ fun c => Fin.snoc c n
lemma slice_apply {k} (n) (x : Fn (Fin (k + 1))) (c) : slice n x c = x (Fin.snoc c n) := rfl
/-- The displaced annihilation operator, on a sequence of vectors. -/
def bop {V} [AddCommGroup V] [Module ℝ V] (l : ℝ) (w : ℕ → V) (n : ℕ) : V := √(n + 1 : ℝ) • w (n + 1) + l • w n

lemma deg_snoc {k} (c : Fin k → ℕ) (n : ℕ) : deg (Fin.snoc c n : Fin (k + 1) → ℕ) = deg c + n := by
  simp [deg, Fin.sum_univ_castSucc]
lemma Bd.sl {k K} {x : Fn (Fin (k + 1))} (h : Bd K x) (n) : Bd K (slice n x) :=
  fun c hc => h _ (by rw [deg_snoc]; /-> ⊢ K ≤ deg c + n -/ omega)
lemma Bd.sl_zero {k K n} {x : Fn (Fin (k + 1))} (h : Bd K x) (hn : K ≤ n) : slice n x = 0 :=
  funext fun c => h _ (by rw [deg_snoc]; omega)
lemma Bd.bo {k K} {x : Fn (Fin (k + 1))} (h : Bd K x) (l n) : Bd K (bop l (slice · x) n) :=
  fun c hc => by simp [bop, h.sl _ c hc]
lemma tsum_snoc {k K} {F : Fn (Fin (k + 1))} (h : Bd K F) : ∑' c, F c = ∑ n ∈ range K, ∑' c, F (Fin.snoc c n) := by
  let e := Fin.snocEquiv fun _ : Fin (k + 1) => ℕ
  rw [← e.tsum_eq]
  --> ⊢ ∑' (c : ℕ × (Fin k → ℕ)), F (e c) = ∑ n ∈ range K, ∑' (c : Fin k → ℕ), F (Fin.snoc c n)
  refine (e.summable_iff.2 h.summable).tsum_prod.trans (tsum_eq_sum fun n hn => ?_)
  --> n : ℕ;  hn : n ∉ range K  ⊢ ∑' (c : Fin k → ℕ), (F ∘ ⇑e) (n, c) = 0
  exact (tsum_congr (congrFun (h.sl_zero (n := n) (by simpa using hn)))).trans tsum_zero
lemma ip_succ {k K} {x : Fn (Fin (k + 1))} (h : Bd K x) : ip x x = ∑ n ∈ range K, ip (slice n x) (slice n x) :=
  tsum_snoc fun c hc => by simp [h c hc]
lemma eK_succ {k K} {x : Fn (Fin (k + 1))} (h : Bd K x) (E ω l p) : eK E ω l p x = ∑ n ∈ range K,
    (eK E ω l (p + n) (slice n x) + ω k * ip (bop (l k) (slice · x) n) (bop (l k) (slice · x) n)) := by
  rw [eK, tsum_snoc (K := K) fun c hc => by simp [h c hc, h.ann _ c hc]]
  --> ⊢ ∑ n ∈ range K, ∑' (c : Fin k → ℕ), ((-(tunnelling / 2) * (-1) ^ (p + deg (Fin.snoc c n)) - E) * x (Fin.snoc c n) ^ 2 + ∑ j, ω ↑j * (an j x (Fin.snoc c n) + l ↑j * x (Fin.snoc c n)) ^ 2) = …
  refine sum_congr rfl fun n _ => ?_
  --> n : ℕ;  x✝ : n ∈ range K  ⊢ … = eK E ω l (p + n) ((slice n) x) + …
  rw [eK, ip, ← tsum_mul_left, ← Summable.tsum_add (Bd.summable (n := K) fun c hc => by simp [h.sl n c hc, (h.sl n).ann _ c hc])
    (Bd.summable (n := K) fun c hc => by simp [h.bo _ n c hc])]
  --> ⊢ … = ∑' (b : Fin k → ℕ), ((-(tunnelling / 2) * (-1) ^ (p + n + deg b) - E) * (slice n) x b ^ 2 + ∑ j, ω ↑j * (an j ((slice n) x) b + l ↑j * (slice n) x b) ^ 2 + ω k * (bop (l k) (fun x_1 => (slice x_1) x) n b * bop (l k) (fun x_1 => (slice x_1) x) n b))
  refine tsum_congr fun c => ?_
  --> c : Fin k → ℕ
  --> ⊢ … + … = (-(tunnelling / 2) * (-1) ^ (p + n + deg c) - E) * (slice n) x c ^ 2 + ∑ j, ω ↑j * (an j ((slice n) x) c + l ↑j * (slice n) x c) ^ 2 + ω k * (bop (l k) (fun x_1 => (slice x_1) x) n c * bop (l k) (fun x_1 => (slice x_1) x) n c)
  have h1 (j : Fin k) : (Fin.snoc c n + Pi.single j.castSucc 1 : Fin (k + 1) → ℕ) = Fin.snoc (c + Pi.single j 1) n := by
    ext i; /-> i : Fin (k + 1)  ⊢ (Fin.snoc c n + Pi.single j.castSucc 1) i = Fin.snoc (c + Pi.single j 1) n i -/ refine Fin.lastCases ?_ (fun i => ?_) i <;> simp [Pi.single_apply, (Fin.castSucc_ne_last j).symm]
  have h2 : (Fin.snoc c n + Pi.single (Fin.last k) 1 : Fin (k + 1) → ℕ) = Fin.snoc c (n + 1) := by
    ext i; /-> i : Fin (k + 1)  ⊢ (Fin.snoc c n + Pi.single (Fin.last k) 1) i = Fin.snoc c (n + 1) i -/ refine Fin.lastCases ?_ (fun i => ?_) i <;> simp [Pi.single_apply]
  simp [Fin.sum_univ_castSucc, deg_snoc, an, h1, h2, bop, slice_apply]; ring
lemma ip_zero (x : Fn (Fin 0)) : ip x x = x 0 ^ 2 := by
  rw [ip, tsum_eq_single 0 fun b hb => absurd (Subsingleton.elim _ _) hb, sq]
lemma eK_zero (x : Fn (Fin 0)) (E ω l p) : eK E ω l p x = (-(tunnelling / 2) * (-1) ^ p - E) * x 0 ^ 2 := by
  rw [eK, tsum_eq_single 0 fun b hb => absurd (Subsingleton.elim _ _) hb]; /-> ⊢ (-(tunnelling / 2) * (-1) ^ (p + deg 0) - E) * x 0 ^ 2 + ∑ j, ω ↑j * (an j x 0 + l ↑j * x 0) ^ 2 = … -/ simp [deg]

lemma LB_iff {M} {ω w l : ℕ → ℝ} (hω : ∀ j < M, 0 < ω j) (hl : ∀ j, l j = √(2 * dissipation * w j) / (2 * ω j)) (E δ : ℝ) :
    LB (tunnelling / 2) (fun j : Fin M => ω j) (gB M w) (E - δ - ∑ j ∈ range M, ω j * l j ^ 2) ↔
    ∀ p n (x : Fn (Fin M)), Bd n x → 0 ≤ eK E ω l p x + δ * ip x x := by
  have key (p n) (x : Fn (Fin M)) (h : Bd n x) : eK E ω l p x + δ * ip x x =
      en (-(tunnelling / 2) * (-1) ^ p) (E - δ - ∑ j ∈ range M, ω j * l j ^ 2) (fun j : Fin M => ω j) (gB M w) x := by
    have : eK E ω l p x = en (-(tunnelling / 2) * (-1) ^ p) (E - ∑ j ∈ range M, ω j * l j ^ 2) (fun j : Fin M => ω j) (gB M w) x := by
      refine tsum_congr fun c => ?_
      --> c : Fin M → ℕ
      --> ⊢ (-(tunnelling / 2) * (-1) ^ (p + deg c) - E) * x c ^ 2 + ∑ j, ω ↑j * (an j x c + l ↑j * x c) ^ 2 = dens (-(tunnelling / 2) * (-1) ^ p) (E - ∑ j ∈ range M, ω j * l j ^ 2) (fun j => ω ↑j) (gB M w) x c
      rw [dens, sum_range, ← sub_add, add_mul, add_assoc, sum_mul, ← sum_add_distrib]
      --> ⊢ … = (-(tunnelling / 2) * (-1) ^ p * (-1) ^ deg c - E) * x c ^ 2 + ∑ x_1, (ω ↑x_1 * l ↑x_1 ^ 2 * x c ^ 2 + (ω ↑x_1 * an x_1 x c ^ 2 + gB M w x_1 * (x c * an x_1 x c)))
      congr 1; /-> ⊢ (-(tunnelling / 2) * (-1) ^ (p + deg c) - E) * x c ^ 2 = (-(tunnelling / 2) * (-1) ^ p * (-1) ^ deg c - E) * x c ^ 2 -/ ring
      --> ⊢ ∑ j, ω ↑j * (an j x c + l ↑j * x c) ^ 2 = ∑ x_1, (ω ↑x_1 * l ↑x_1 ^ 2 * x c ^ 2 + (ω ↑x_1 * an x_1 x c ^ 2 + gB M w x_1 * (x c * an x_1 x c)))
      refine sum_congr rfl fun j _ => ?_
      --> j : Fin M;  x✝ : j ∈ univ
      --> ⊢ ω ↑j * (an j x c + l ↑j * x c) ^ 2 = ω ↑j * l ↑j ^ 2 * x c ^ 2 + (ω ↑j * an j x c ^ 2 + gB M w j * (x c * an j x c))
      have := hω j j.2
      --> this : 0 < ω ↑j
      rw [hl, gB]; field_simp; /-> ⊢ (ω ↑j * an j x c * 2 + √(2 * dissipation * w ↑j) * x c) ^ 2 = √(2 * dissipation * w ↑j) ^ 2 * x c ^ 2 + ω ↑j * an j x c * 2 ^ 2 * (ω ↑j * an j x c + √(2 * dissipation * w ↑j) * x c) -/ ring
    rw [this, en_lin h _ _ _ (gB M w), en_lin h _ _ _ (gB M w)]; /-> ⊢ en (-(tunnelling / 2) * (-1) ^ p) 0 (fun j => ω ↑j) 0 x - (E - ∑ j ∈ range M, ω j * l j ^ 2) * ip x x + ∑ k, gB M w k * ip x (an k x) + δ * ip x x = en (-(tunnelling / 2) * (-1) ^ p) 0 (fun j => ω ↑j) 0 x - … * ip x x + ∑ k, gB M w k * ip x (an k x) -/ ring
  constructor
  --> ⊢ LB (tunnelling / 2) (fun j => ω ↑j) (gB M w) (E - δ - ∑ j ∈ range M, ω j * l j ^ 2) → ∀ (p n : ℕ) (x : Fn (Fin M)), Bd n x → 0 ≤ eK E ω l p x + δ * ip x x
  · intro h p n x hx
    --> h : LB (tunnelling / 2) (fun j => ω ↑j) (gB M w) (E - δ - ∑ j ∈ range M, ω j * l j ^ 2);  p n : ℕ
    --> x : Fn (Fin M);  hx : Bd n x
    rw [key p n x hx]
    --> ⊢ 0 ≤ en (-(tunnelling / 2) * (-1) ^ p) (E - δ - ∑ j ∈ range M, ω j * l j ^ 2) (fun j => ω ↑j) (gB M w) x
    exact h _ (by rcases neg_one_pow_eq_or ℝ p with h | h <;> simp [h]) n x hx
  --> ⊢ (∀ (p n : ℕ) (x : Fn (Fin M)), …) → LB (tunnelling / 2) (fun j => ω ↑j) (gB M w) (E - δ - ∑ j ∈ range M, ω j * l j ^ 2)
  · rintro h t (rfl | rfl) n x hx
    --> h : ∀ (p n : ℕ) (x : Fn (Fin M)), Bd n x → 0 ≤ eK E ω l p x + δ * ip x x;  n : ℕ;  x : Fn (Fin M)
    --> hx : Bd n x
    --> ⊢ 0 ≤ en (tunnelling / 2) (E - δ - ∑ j ∈ range M, ω j * l j ^ 2) (fun j => ω ↑j) (gB M w) x
    · simpa using (h 1 n x hx).trans_eq (key 1 n x hx)
    --> h : ∀ (p n : ℕ) (x : Fn (Fin M)), Bd n x → 0 ≤ eK E ω l p x + δ * ip x x;  n : ℕ;  x : Fn (Fin M)
    --> hx : Bd n x
    --> ⊢ 0 ≤ en (-(tunnelling / 2)) (E - δ - ∑ j ∈ range M, ω j * l j ^ 2) (fun j => ω ↑j) (gB M w) x
    · simpa using (h 0 n x hx).trans_eq (key 0 n x hx)

abbrev Vec := ℕ → ℝ
def bil (D : ℕ) (A : ℕ → ℕ → ℝ) : LinearMap.BilinForm ℝ Vec :=
  LinearMap.mk₂ ℝ (fun x y => ∑ i ∈ range D, ∑ j ∈ range D, x i * A i j * y j)
    (by simp [add_mul, sum_add_distrib]) (by simp [mul_sum, mul_assoc])
    (by simp [mul_add, sum_add_distrib]) (by simp [mul_sum, mul_left_comm])
lemma bil_apply (D A x y) : bil D A x y = ∑ i ∈ range D, ∑ j ∈ range D, x i * A i j * y j := rfl
def dot (D : ℕ) : LinearMap.BilinForm ℝ Vec :=
  LinearMap.mk₂ ℝ (fun x y => ∑ i ∈ range D, x i * y i)
    (by simp [add_mul, sum_add_distrib]) (by simp [mul_sum, mul_assoc])
    (by simp [mul_add, sum_add_distrib]) (by simp [mul_sum, mul_left_comm])
lemma dot_apply (D x y) : dot D x y = ∑ i ∈ range D, x i * y i := rfl
lemma psd_iff (D A) : Numerics.psd D A ↔ ∀ x, 0 ≤ bil D A x x := Iff.rfl
lemma bil_add (D) (A B : ℕ → ℕ → ℝ) (x y) : bil D (fun i j => A i j + B i j) x y = bil D A x y + bil D B x y := by
  simp [bil_apply, mul_add, add_mul, sum_add_distrib]
lemma bil_sub (D) (A B : ℕ → ℕ → ℝ) (x y) : bil D (fun i j => A i j - B i j) x y = bil D A x y - bil D B x y := by
  simp [bil_apply, mul_sub, sub_mul]
lemma bil_sum (D n) (A : ℕ → ℕ → ℕ → ℝ) (x y) :
    bil D (fun i j => ∑ m ∈ range n, A m i j) x y = ∑ m ∈ range n, bil D (A m) x y := by
  induction n with
  --> ⊢ ((bil D fun i j => ∑ m ∈ range 0, A m i j) x) y = ∑ m ∈ range 0, ((bil D (A m)) x) y
  | zero => simp [bil_apply]
  --> ih : ((bil D fun i j => ∑ m ∈ range n, A m i j) x) y = ∑ m ∈ range n, ((bil D (A m)) x) y
  --> ⊢ ((bil D fun i j => ∑ m ∈ range (n + 1), A m i j) x) y = ∑ m ∈ range (n + 1), ((bil D (A m)) x) y
  | succ n ih => simp only [sum_range_succ, bil_add, ih]
lemma bil_one (D) (c : ℝ) (u v x y : Vec) : bil D (fun i j => c * u i * v j) x y = c * dot D u x * dot D v y := by
  rw [bil_apply, dot_apply, dot_apply, mul_assoc, sum_mul_sum]; simp only [mul_sum]
  --> ⊢ ∑ i ∈ range D, ∑ j ∈ range D, x i * (c * u i * v j) * y j = ∑ x_1 ∈ range D, ∑ i ∈ range D, c * (u x_1 * x x_1 * (v i * y i))
  exact sum_congr rfl fun _ _ => sum_congr rfl fun _ _ => by ring
lemma sum_ext {d K} (h : d ≤ K) {F : ℕ → ℝ} (hF : ∀ n, d ≤ n → F n = 0) : ∑ n ∈ range d, F n = ∑ n ∈ range K, F n :=
  sum_subset (range_mono h) fun n _ hn => hF n (by simpa using hn)

end
end SB

/-! ## The facts about the two baths -/
namespace SB
open Finset Numerics

def BathFacts (u : ℕ) : Prop :=
  (∀ j < modes, 0 < om u j ∧ 0 ≤ wt u j ∧ ∀ l < modes, l = j ∨ om u l ≠ om u j) ∧
  bath u 3 modes ^ 2 ≤ sign u * power * const u ∧
  ∑ j ∈ range modes, (|miss1 u j| / om u j + |miss2 u j| / om u j ^ 2 + pole u 3 j - sign u * (power + 1) * wt u j) ≤
    sign u * (power * const u - 1) - bath u 2 modes ^ 2

lemma params : delta = tunnelling ∧ alpha = dissipation ∧ power = exponent ∧ 0 < exponent ∧ 0 ≤ dissipation := by
  norm_num [delta, tunnelling, alpha, dissipation, power, exponent]

lemma BathFacts.sos {u} (h : BathFacts u) (x : ℝ) (hx : 0 ≤ x) :
    0 ≤ sign u * ((1 + x) * rB modes exponent (const u) (om u) (wt u) x - 1) :=
  params.2.2.1 ▸ SB.sos (A := bath u 2) (B := bath u 3) (a := pole u 2) (b := pole u 3) (fun j hj => (h.1 j hj).1)
    (fun j hj => (h.1 j hj).2.2) (fun _ => rfl) (fun _ => rfl) h.2.1 h.2.2 x hx

theorem lower_of (h : BathFacts 0) {δ b : ℝ}
    (h1 : ∀ p n (x : Fn (Fin modes)), Bd n x → 0 ≤ eK (ref 0) (om 0) (lam 0) p x + δ * ip x x)
    (hb : b < ref 0 - δ - shift 0 - alpha * const 0 / 2) : Claim b := by
  obtain ⟨-, p2, p3, p4, p5⟩ := params
  --> p2 : alpha = dissipation;  p3 : power = exponent;  p4 : 0 < exponent;  p5 : 0 ≤ dissipation
  have hω := fun j hj => (h.1 j hj).1
  --> hω : ∀ j < modes, 0 < om 0 j
  have hc := (sq_nonneg _).trans h.2.1
  --> hc : 0 ≤ sign 0 * power * const 0
  simp only [Numerics.sign, if_true, one_mul, p3] at hc
  --> hc : 0 ≤ exponent * const 0
  refine claim_of p4 p5 hω (fun j hj => (h.1 j hj).2.1) (nonneg_of_mul_nonneg_right hc p4) (fun x hx => ?_)
    ((LB_iff (l := lam 0) hω (fun j => by rw [lam, p2]) _ _).2 h1) (by rw [← p2]; /-> ⊢ b < ref 0 - δ - ∑ j ∈ range modes, om 0 j * lam 0 j ^ 2 - alpha * const 0 / 2 -/ exact hb)
  --> x : ℝ;  hx : 0 ≤ x  ⊢ 1 ≤ (1 + x) * rB modes exponent (const 0) (om 0) (wt 0) x
  simpa [Numerics.sign] using h.sos x hx

theorem upper_of (h : BathFacts 1) {δ b : ℝ} {p n} {x : Fn (Fin modes)} (hx : Bd n x)
    (h1 : eK (ref 1) (om 1) (lam 1) p x + δ * ip x x < 0) (hb : ref 1 - δ - shift 1 - alpha * const 1 / 2 < b) : ¬Claim b := by
  obtain ⟨-, p2, p3, p4, p5⟩ := params
  --> p2 : alpha = dissipation;  p3 : power = exponent;  p4 : 0 < exponent;  p5 : 0 ≤ dissipation
  have hω := fun j hj => (h.1 j hj).1
  --> hω : ∀ j < modes, 0 < om 1 j
  have hc := (sq_nonneg _).trans h.2.1
  --> hc : 0 ≤ sign 1 * power * const 1
  simp only [Numerics.sign, one_ne_zero, if_false, p3] at hc
  --> hc : 0 ≤ -1 * exponent * const 1
  refine not_claim_of (c := const 1) p4 p5 hω (fun j hj => (h.1 j hj).2.1) (by nlinarith) (fun x hx => ?_)
    (fun h2 => ((LB_iff (l := lam 1) hω (fun j => by rw [lam, p2]) _ _).1 h2 p n x hx).not_gt h1) (by rw [← p2]; /-> ⊢ ref 1 - δ - ∑ j ∈ range modes, om 1 j * lam 1 j ^ 2 - alpha * const 1 / 2 < b -/ exact hb)
  --> hx✝ : Bd n x✝;  h1 : eK (ref 1) (om 1) (lam 1) p x✝ + δ * ip x✝ x✝ < 0;  x : ℝ;  hx : 0 ≤ x
  --> ⊢ (1 + x) * rB modes exponent (const 1) (om 1) (wt 1) x ≤ 1
  simpa [Numerics.sign] using h.sos x hx

end SB

/-! ## One step of the two matrix product bounds -/
namespace SB
open Finset
open LinearMap (BilinForm)
noncomputable section

abbrev Sq := ℕ → Vec
def e0 : Vec := fun a => if a = 0 then 1 else 0
lemma dot_e0 {D} (h : 0 < D) (y : Vec) : dot D e0 y = y 0 := by simp [dot_apply, e0, h]
def BS (K : ℕ) (B : ℕ → BilinForm ℝ Vec) : BilinForm ℝ Sq :=
  ∑ m ∈ range K, (B m).comp (LinearMap.proj m) (LinearMap.proj m)
lemma BS_apply (K B v w) : BS K B v w = ∑ m ∈ range K, B m (v m) (w m) := by simp [BS]
/-- The mode's energy `ω (a + l)† (a + l)`. -/
def hm (ω l : ℝ) : Sq →ₗ[ℝ] Sq where
  toFun w m := (ω * (l * √(m : ℝ))) • w (m - 1) + (ω * (m + l ^ 2)) • w m + (ω * (l * √(m + 1 : ℝ))) • w (m + 1)
  map_add' v w := by ext m a; simp; /-> m a : ℕ  ⊢ ω * (l * √↑m) * v (m - 1) a + ω * (l * √↑m) * w (m - 1) a + (ω * (↑m + l ^ 2) * v m a + ω * (↑m + l ^ 2) * w m a) + (ω * (l * √(↑m + 1)) * v (m + 1) a + ω * (l * √(↑m + 1)) * w (m + 1) a) = ω * (l * √↑m) * v (m - 1) a + ω * (↑m + l ^ 2) * v m a + ω * (l * √(↑m + 1)) * v (m + 1) a + (ω * (l * √↑m) * w (m - 1) a + ω * (↑m + l ^ 2) * w m a + ω * (l * √(↑m + 1)) * w (m + 1) a) -/ ring
  map_smul' c w := by ext m a; simp; /-> m a : ℕ  ⊢ ω * (l * √↑m) * (c * w (m - 1) a) + ω * (↑m + l ^ 2) * (c * w m a) + ω * (l * √(↑m + 1)) * (c * w (m + 1) a) = c * (ω * (l * √↑m) * w (m - 1) a + ω * (↑m + l ^ 2) * w m a + ω * (l * √(↑m + 1)) * w (m + 1) a) -/ ring
/-- The new lift minus the old one. -/
def km (K : ℕ) (N : BilinForm ℝ Vec) (c c₂ : ℝ) (f : Vec) : Sq →ₗ[ℝ] Sq where
  toFun w m := (c₂ * f m * ∑ n ∈ range K, f n * N e0 (w n) - c * N e0 (w m)) • e0
  map_add' v w := by ext m a; simp [mul_add, sum_add_distrib]; /-> m a : ℕ  ⊢ (c₂ * f m * ∑ x ∈ range K, f x * (N e0) (v x) + c₂ * f m * ∑ x ∈ range K, f x * (N e0) (w x) - (c * (N e0) (v m) + c * (N e0) (w m))) * e0 a = (c₂ * f m * ∑ x ∈ range K, f x * (N e0) (v x) - c * (N e0) (v m)) * e0 a + (c₂ * f m * ∑ x ∈ range K, f x * (N e0) (w x) - c * (N e0) (w m)) * e0 a -/ ring
  map_smul' r w := by ext m a; simp [mul_left_comm _ r, ← mul_sum]; /-> m a : ℕ  ⊢ (r * (c₂ * f m * ∑ i ∈ range K, f i * (N e0) (w i)) - r * (c * (N e0) (w m))) * e0 a = r * ((c₂ * f m * ∑ n ∈ range K, f n * (N e0) (w n) - c * (N e0) (w m)) * e0 a) -/ ring
lemma hm_apply (ω l w m) : hm ω l w m =
  (ω * (l * √(m : ℝ))) • w (m - 1) + (ω * (m + l ^ 2)) • w m + (ω * (l * √(m + 1 : ℝ))) • w (m + 1) := rfl
lemma km_apply (K N c c₂ f w m) : km K N c c₂ f w m = (c₂ * f m * ∑ n ∈ range K, f n * N e0 (w n) - c * N e0 (w m)) • e0 := rfl

lemma by_parts (B : BilinForm ℝ Vec) (ω l : ℝ) (w z : Sq) {K} (h : z K = 0) :
    BS K (fun _ => B) (hm ω l w) z = ω * ∑ n ∈ range K, B (bop l w n) (bop l z n) := by
  have this (K : ℕ) : ω * ∑ n ∈ range K, B (bop l w n) (bop l z n) = ∑ m ∈ range K, B (hm ω l w m) (z m) +
      ω * (l * √(K : ℝ) * B (w (K - 1)) (z K) + K * B (w K) (z K)) := by
    induction K with
    --> h : z K = 0
    --> ⊢ ω * ∑ n ∈ range 0, (B (bop l w n)) (bop l z n) = ∑ m ∈ range 0, (B ((hm ω l) w m)) (z m) + ω * (l * √↑0 * (B (w (0 - 1))) (z 0) + ↑0 * (B (w 0)) (z 0))
    | zero => simp
    | succ K ih =>
      --> ih : ω * ∑ n ∈ range K, (B (bop l w n)) (bop l z n) = ∑ m ∈ range K, (B ((hm ω l) w m)) (z m) + ω * (l * √↑K * (B (w (K - 1))) (z K) + ↑K * (B (w K)) (z K))
      --> ⊢ ω * ∑ n ∈ range (K + 1), (B (bop l w n)) (bop l z n) = ∑ m ∈ range (K + 1), (B ((hm ω l) w m)) (z m) + ω * (l * √↑(K + 1) * (B (w (K + 1 - 1))) (z (K + 1)) + ↑(K + 1) * (B (w (K + 1))) (z (K + 1)))
      rw [sum_range_succ, sum_range_succ, mul_add, ih]
      --> ⊢ ∑ m ∈ range K, (B ((hm ω l) w m)) (z m) + ω * (l * √↑K * (B (w (K - 1))) (z K) + ↑K * (B (w K)) (z K)) + ω * (B (bop l w K)) (bop l z K) = ∑ x ∈ range K, (B ((hm ω l) w x)) (z x) + (B ((hm ω l) w K)) (z K) + …
      simp only [hm_apply _ _ _ K, bop, map_add, map_smul, LinearMap.add_apply, LinearMap.smul_apply, smul_eq_mul]; push_cast
      --> ⊢ … + ω * (√(↑K + 1) * (√(↑K + 1) * (B (w (K + 1))) (z (K + 1)) + l * (B (w K)) (z (K + 1))) + l * (√(↑K + 1) * (B (w (K + 1))) (z K) + l * (B (w K)) (z K))) = ∑ m ∈ range K, (B ((hm ω l) w m)) (z m) + (ω * (l * √↑K) * (B (w (K - 1))) (z K) + ω * (↑K + l ^ 2) * (B (w K)) (z K) + ω * (l * √(↑K + 1)) * (B (w (K + 1))) (z K)) + ω * (l * √(↑K + 1) * (B (w K)) (z (K + 1)) + (↑K + 1) * (B (w (K + 1))) (z (K + 1)))
      linear_combination ω * B (w (K + 1)) (z (K + 1)) * Real.mul_self_sqrt (show (0 : ℝ) ≤ K + 1 by positivity)
  simp [this, h, BS_apply]
lemma km_form (B N : BilinForm ℝ Vec) (K c c₂ f) (w z : Sq) : BS K (fun _ => B) (km K N c c₂ f w) z =
    c₂ * (∑ n ∈ range K, f n * N e0 (w n)) * (∑ n ∈ range K, f n * B e0 (z n)) - c * ∑ n ∈ range K, N e0 (w n) * B e0 (z n) := by
  rw [BS_apply, mul_sum _ _ c, mul_sum _ _ (c₂ * _), ← sum_sub_distrib]
  --> ⊢ ∑ m ∈ range K, (B ((km K N c c₂ f) w m)) (z m) = ∑ x ∈ range K, (… * (f x * (B e0) (z x)) - c * ((N e0) (w x) * (B e0) (z x)))
  exact sum_congr rfl fun m _ => by simp [km_apply]; /-> m : ℕ;  x✝ : m ∈ range K  ⊢ (c₂ * f m * ∑ n ∈ range K, f n * (N e0) (w n) - c * (N e0) (w m)) * (B e0) (z m) = … * (f m * (B e0) (z m)) - c * ((N e0) (w m) * (B e0) (z m)) -/ ring

def Gap (d : ℕ) (ω l c c₂ : ℝ) (f : Vec) : Prop := ∀ K, d < K → ∀ δ : Vec,
  c * ∑ n ∈ range K, δ n ^ 2 ≤ ω * ∑ n ∈ range K, bop l δ n ^ 2 + c₂ * (∑ n ∈ range K, f n * δ n) ^ 2

lemma gap_of {d : ℕ} {ω l c c₂ : ℝ} {f : Vec} (hω : 0 < ω) (hc : c ≤ ω) (hd : 2 * l ^ 2 + 1 ≤ d) (hf : ∀ n, d ≤ n → f n = 0)
    (h : ∀ δ : Vec, c * ∑ n ∈ range (d + 1), δ n ^ 2 + ω * l ^ 2 * δ d ^ 2 ≤
      ω * ∑ n ∈ range d, bop l δ n ^ 2 + c₂ * (∑ n ∈ range (d + 1), f n * δ n) ^ 2) : Gap d ω l c c₂ f := by
  intro K hK δ
  --> K : ℕ;  hK : d < K;  δ : Vec
  --> ⊢ c * ∑ n ∈ range K, δ n ^ 2 ≤ ω * ∑ n ∈ range K, bop l δ n ^ 2 + c₂ * (∑ n ∈ range K, f n * δ n) ^ 2
  have (K) (hK : d ≤ K) : c * ∑ n ∈ range (K + 1), δ n ^ 2 + ω * l ^ 2 * δ K ^ 2 ≤
      ω * ∑ n ∈ range K, bop l δ n ^ 2 + c₂ * (∑ n ∈ range (d + 1), f n * δ n) ^ 2 := by
    induction K, hK using Nat.le_induction with
    --> hK : d < K✝
    --> ⊢ c * ∑ n ∈ range (d + 1), δ n ^ 2 + ω * l ^ 2 * δ d ^ 2 ≤ ω * ∑ n ∈ range d, bop l δ n ^ 2 + …
    | base => exact h δ
    | succ K hK ih =>
      --> hK✝ : d < K✝¹
      --> ih : c * ∑ n ∈ range (K + 1), δ n ^ 2 + ω * l ^ 2 * δ K ^ 2 ≤ ω * ∑ n ∈ range K, bop l δ n ^ 2 + c₂ * (∑ n ∈ range (d + 1), f n * δ n) ^ 2
      --> ⊢ c * ∑ n ∈ range (K + 1 + 1), δ n ^ 2 + ω * l ^ 2 * δ (K + 1) ^ 2 ≤ ω * ∑ n ∈ range (K + 1), bop l δ n ^ 2 + …
      rw [sum_range_succ _ (K + 1), sum_range_succ (fun n => bop l δ n ^ 2)]
      --> ⊢ c * (∑ x ∈ range (K + 1), δ x ^ 2 + δ (K + 1) ^ 2) + ω * l ^ 2 * δ (K + 1) ^ 2 ≤ ω * (∑ x ∈ range K, bop l δ x ^ 2 + bop l δ K ^ 2) + …
      have h1 : (√(K + 1 : ℝ) * δ (K + 1)) ^ 2 = (K + 1) * δ (K + 1) ^ 2 := by rw [mul_pow, Real.sq_sqrt (by positivity)]
      have h2 : (d : ℝ) ≤ K := by exact_mod_cast hK
      have h3 : (l ^ 2 + 1) * δ (K + 1) ^ 2 - l ^ 2 * δ K ^ 2 ≤ bop l δ K ^ 2 := by
        simp only [bop, smul_eq_mul]
        --> ⊢ (l ^ 2 + 1) * δ (K + 1) ^ 2 - l ^ 2 * δ K ^ 2 ≤ (√(↑K + 1) * δ (K + 1) + l * δ K) ^ 2
        nlinarith [sq_nonneg (√(K + 1 : ℝ) * δ (K + 1) + 2 * l * δ K), mul_le_mul_of_nonneg_right (hd.trans h2) (sq_nonneg (δ (K + 1)))]
      nlinarith [mul_le_mul_of_nonneg_left h3 hω.le, mul_le_mul_of_nonneg_right hc (sq_nonneg (δ (K + 1)))]
  obtain ⟨K, rfl⟩ : ∃ K', K = K' + 1 := ⟨K - 1, by omega⟩
  --> ⊢ c * ∑ n ∈ range (K + 1), δ n ^ 2 ≤ ω * ∑ n ∈ range (K + 1), bop l δ n ^ 2 + c₂ * (∑ n ∈ range (K + 1), f n * δ n) ^ 2
  rw [← sum_ext (F := fun n => f n * δ n) hK fun n hn => by simp [hf n (by omega)], sum_range_succ (fun n => bop l δ n ^ 2)]
  --> ⊢ c * ∑ n ∈ range (K + 1), δ n ^ 2 ≤ ω * (∑ x ∈ range K, bop l δ x ^ 2 + bop l δ K ^ 2) + c₂ * (∑ n ∈ range d.succ, f n * δ n) ^ 2
  linarith [this K (by omega), show 0 ≤ ω * l ^ 2 * δ K ^ 2 by positivity, show 0 ≤ ω * bop l δ K ^ 2 by positivity]

/-- In some coordinates `y`, `N` bounds the inverse of the norm, and `G` that of the energy plus `c y₀²`. -/
def Low (E : ℝ) (ω l : ℕ → ℝ) (k D : ℕ) (G : ℕ → BilinForm ℝ Vec) (N : BilinForm ℝ Vec) (c : ℝ) : Prop :=
  ∃ y : Fn (Fin k) →ₗ[ℝ] Vec, ∀ K x, Bd K x → ∀ ξ, 2 * dot D ξ (y x) ≤ ip x x + N ξ ξ ∧
    ∀ p, 2 * dot D ξ (y x) ≤ eK E ω l p x + c * y x 0 ^ 2 + G (p % 2) ξ ξ

def comb (D : ℕ) (V : ℕ → Sq) : Vec →ₗ[ℝ] Sq := ∑ b ∈ range D, (LinearMap.proj b).smulRight (V b)
lemma comb_apply (D V ξ) : comb D V ξ = ∑ b ∈ range D, ξ b • V b := by simp [comb]
lemma comb_zero {D n} {V : ℕ → Sq} (h : ∀ b, V b n = 0) (ξ) : comb D V ξ n = 0 := by simp [comb_apply, h]
lemma bil_comb (D) (B : BilinForm ℝ Sq) (V W : ℕ → Sq) (ξ) :
    bil D (fun b c => B (V b) (W c)) ξ ξ = B (comb D V ξ) (comb D W ξ) := by
  simp only [bil_apply, comb_apply, map_sum, map_smul, LinearMap.sum_apply, LinearMap.smul_apply, smul_eq_mul, mul_sum]
  --> ⊢ ∑ i ∈ range D, ∑ j ∈ range D, ξ i * (B (V i)) (W j) * ξ j = ∑ x ∈ range D, ∑ i ∈ range D, ξ x * (ξ i * (B (V i)) (W x))
  rw [sum_comm]; /-> ⊢ ∑ y ∈ range D, ∑ x ∈ range D, ξ x * (B (V x)) (W y) * ξ y = … -/ exact sum_congr rfl fun _ _ => sum_congr rfl fun _ _ => by ring

theorem Low.step {E ω l k D G N c} (h : Low E ω l k D G N c) {d D' c₂ f} {V : ℕ → Sq} {G' : ℕ → BilinForm ℝ Vec} {N' : BilinForm ℝ Vec}
    (hω : 0 < ω k) (hD : 0 < D) (hs : ∀ u v, N u v = N v u) (h1 : N e0 e0 ≤ 1)
    (hV : ∀ n, d ≤ n → ∀ b, V b n = 0) (h0 : ∀ n, V 0 n = f n • e0) (hgap : Gap d (ω k) (l k) c c₂ f)
    (hN : ∀ ξ, BS (d + 1) (fun _ => N) (comb D' V ξ) (comb D' V ξ) ≤ N' ξ ξ)
    (hG : ∀ p < 2, ∀ ξ, ∃ w U : Sq, (∀ n, d ≤ n → w n = 0) ∧ U = hm (ω k) (l k) w + km (d + 1) N c c₂ f w ∧
      BS (d + 1) (fun m => G ((p + m) % 2)) (comb D' V ξ - U) (comb D' V ξ - U) + BS (d + 1) (fun _ => N) U w ≤ G' p ξ ξ) :
    Low E ω l (k + 1) D' G' N' c₂ := by
  obtain ⟨y, hy⟩ := h
  --> y : Fn (Fin k) →ₗ[ℝ] Vec
  --> hy : ∀ (K : ℕ) (x : Fn (Fin k)), Bd K x → ∀ (ξ : Vec), 2 * ((dot D) ξ) (y x) ≤ ip x x + (N ξ) ξ ∧ ∀ (p : ℕ), 2 * ((dot D) ξ) (y x) ≤ eK E ω l p x + c * y x 0 ^ 2 + ((G (p % 2)) ξ) ξ
  let Y : Fn (Fin (k + 1)) →ₗ[ℝ] Sq := LinearMap.pi fun n => y ∘ₗ slice n
  have hf (n) (hn : d ≤ n) : f n = 0 := by simpa [e0, hV n hn] using (congrFun (h0 n) 0).symm
  refine ⟨LinearMap.pi fun b => BS (d + 1) (fun _ => dot D) (V b) ∘ₗ Y, fun K₀ x hx₀ ξ => ?_⟩
  --> K₀ : ℕ;  x : Fn (Fin (k + 1));  hx₀ : Bd K₀ x;  ξ : Vec
  --> ⊢ 2 * ((dot D') ξ) ((LinearMap.pi fun b => (BS (d + 1) fun x => dot D) (V b) ∘ₗ Y) x) ≤ ip x x + (N' ξ) ξ ∧ ∀ (p : ℕ), 2 * ((dot D') ξ) ((LinearMap.pi fun b => (BS (d + 1) fun x => dot D) (V b) ∘ₗ Y) x) ≤ eK E ω l p x + c₂ * (LinearMap.pi fun b => (BS (d + 1) fun x => dot D) (V b) ∘ₗ Y) x 0 ^ 2 + ((G' (p % 2)) ξ) ξ
  obtain ⟨K, hK, hx⟩ : ∃ K, d + 1 ≤ K ∧ Bd K x := ⟨K₀ + d + 1, by omega, hx₀.mono (by omega)⟩
  have ext (B) (u z : Sq) (hu : ∀ n, d + 1 ≤ n → u n = 0) : BS (d + 1) B u z = BS K B u z := by
    rw [BS_apply, BS_apply]; /-> ⊢ ∑ m ∈ range (d + 1), ((B m) (u m)) (z m) = ∑ m ∈ range K, ((B m) (u m)) (z m) -/ exact sum_ext hK fun n hn => by simp [hu n hn]
  have hv (n) (hn : d + 1 ≤ n) : comb D' V ξ n = 0 := comb_zero (hV n (by omega)) ξ
  have hdot : dot D' ξ (LinearMap.pi (fun b => BS (d + 1) (fun _ => dot D) (V b) ∘ₗ Y) x) = BS K (fun _ => dot D) (comb D' V ξ) (Y x) := by
    rw [← ext _ _ _ hv]; /-> ⊢ … = ((BS (d + 1) fun x => dot D) ((comb D' V) ξ)) (Y x) -/ simp [dot_apply D', comb_apply]
  --> hdot : ((dot D') ξ) ((LinearMap.pi fun b => (BS (d + 1) fun x => dot D) (V b) ∘ₗ Y) x) = ((BS K fun x => dot D) ((comb D' V) ξ)) (Y x)
  rw [hdot]
  --> ⊢ 2 * ((BS K fun x => dot D) ((comb D' V) ξ)) (Y x) ≤ ip x x + (N' ξ) ξ ∧ ∀ (p : ℕ), 2 * ((BS K fun x => dot D) ((comb D' V) ξ)) (Y x) ≤ …
  constructor
  --> ⊢ 2 * ((BS K fun x => dot D) ((comb D' V) ξ)) (Y x) ≤ ip x x + (N' ξ) ξ
  · refine le_trans ?_ (add_le_add le_rfl (hN ξ))
    --> ⊢ … ≤ ip x x + ((BS (d + 1) fun x => N) ((comb D' V) ξ)) ((comb D' V) ξ)
    rw [ext _ _ _ hv, ip_succ hx, BS_apply, BS_apply, mul_sum, ← sum_add_distrib]
    --> ⊢ ∑ i ∈ range K, 2 * ((dot D) ((comb D' V) ξ i)) (Y x i) ≤ ∑ x_1 ∈ range K, (ip ((slice x_1) x) ((slice x_1) x) + (N ((comb D' V) ξ x_1)) ((comb D' V) ξ x_1))
    exact sum_le_sum fun n _ => (hy K _ (hx.sl n) _).1
  --> ⊢ ∀ (p : ℕ), 2 * ((BS K fun x => dot D) ((comb D' V) ξ)) (Y x) ≤ eK E ω l p x + c₂ * (LinearMap.pi fun b => (BS (d + 1) fun x => dot D) (V b) ∘ₗ Y) x 0 ^ 2 + ((G' (p % 2)) ξ) ξ
  intro p
  --> p : ℕ
  obtain ⟨w, U, hw, hU, hle⟩ := hG (p % 2) (by omega) ξ
  --> w U : Sq;  hw : ∀ (n : ℕ), d ≤ n → w n = 0;  hU : U = (hm (ω k) (l k)) w + (km (d + 1) N c c₂ f) w
  --> hle : ((BS (d + 1) fun m => G ((p % 2 + m) % 2)) ((comb D' V) ξ - U)) ((comb D' V) ξ - U) + ((BS (d + 1) fun x => N) U) w ≤ ((G' (p % 2)) ξ) ξ
  generalize comb D' V ξ = v at *
  --> v : Sq;  hv : ∀ (n : ℕ), d + 1 ≤ n → v n = 0;  hdot : … = ((BS K fun x => dot D) v) (Y x)
  --> hle : (… (v - U)) (v - U) + ((BS (d + 1) fun x => N) U) w ≤ ((G' (p % 2)) ξ) ξ
  --> ⊢ 2 * ((BS K fun x => dot D) v) (Y x) ≤ …
  have hU0 (n) (hn : d + 1 ≤ n) : U n = 0 := by
    simp [hU, hm_apply, km_apply, hw n (by omega), hw (n - 1) (by omega), hw (n + 1) (by omega), hf n (by omega)]
  have hkm : km (d + 1) N c c₂ f w = km K N c c₂ f w := funext fun m => by
    --> m : ℕ  ⊢ (km (d + 1) N c c₂ f) w m = (km K N c c₂ f) w m
    rw [km_apply, km_apply, sum_ext hK fun n hn => by simp [hf n (by omega)]]
  rw [hkm] at hU
  --> hU : U = (hm (ω k) (l k)) w + (km K N c c₂ f) w
  rw [ext _ _ _ hU0, ext _ _ _ fun n hn => by simp [hv n hn, hU0 n hn]] at hle
  --> hle : ((BS K fun m => G ((p % 2 + m) % 2)) (v - U)) (v - U) + ((BS K fun x => N) U) w ≤ ((G' (p % 2)) ξ) ξ
  have hy0 : LinearMap.pi (fun b => BS (d + 1) (fun _ => dot D) (V b) ∘ₗ Y) x 0 = ∑ n ∈ range K, f n * Y x n 0 := by
    rw [LinearMap.pi_apply, LinearMap.comp_apply, ext _ _ _ fun n hn => hV n (by omega) 0]
    --> ⊢ ((BS K fun x => dot D) (V 0)) (Y x) = ∑ n ∈ range K, f n * Y x n 0
    simp [BS_apply, h0, dot_e0 hD]
  --> hy0 : (LinearMap.pi fun b => (BS (d + 1) fun x => dot D) (V b) ∘ₗ Y) x 0 = ∑ n ∈ range K, f n * Y x n 0
  let δ : Vec := fun n => Y x n 0 - N e0 (w n)
  have i1 := sum_le_sum fun n (_ : n ∈ range K) => (hy K _ (hx.sl n) ((v - U) n)).2 (p + n)
  --> i1 : ∑ i ∈ range K, 2 * ((dot D) ((v - U) i)) (y ((slice i) x)) ≤ ∑ i ∈ range K, (eK E ω l (p + i) ((slice i) x) + c * y ((slice i) x) 0 ^ 2 + ((G ((p + i) % 2)) ((v - U) i)) ((v - U) i))
  have i2 : ∀ n ∈ range K, 2 * dot D (bop (l k) w n) (bop (l k) (Y x) n) + bop (l k) δ n ^ 2 ≤
      ip (bop (l k) (slice · x) n) (bop (l k) (slice · x) n) + N (bop (l k) w n) (bop (l k) w n) := fun n _ => by
    --> n : ℕ;  x✝ : n ∈ range K
    --> ⊢ 2 * ((dot D) (bop (l k) w n)) (bop (l k) (Y x) n) + bop (l k) δ n ^ 2 ≤ ip (bop (l k) (fun x_1 => (slice x_1) x) n) (bop (l k) (fun x_1 => (slice x_1) x) n) + (N (bop (l k) w n)) (bop (l k) w n)
    have h2 := (hy K _ (hx.bo (l k) n) (bop (l k) w n + bop (l k) δ n • e0)).1
    --> h2 : 2 * ((dot D) (bop (l k) w n + bop (l k) δ n • e0)) (y (bop (l k) (fun x_1 => (slice x_1) x) n)) ≤ ip (bop (l k) (fun x_1 => (slice x_1) x) n) (bop (l k) (fun x_1 => (slice x_1) x) n) + (N (bop (l k) w n + bop (l k) δ n • e0)) (bop (l k) w n + bop (l k) δ n • e0)
    have h3 : y (bop (l k) (slice · x) n) = bop (l k) (Y x) n := by simp [bop, Y]
    have h4 : bop (l k) (Y x) n 0 = bop (l k) δ n + N e0 (bop (l k) w n) := by simp [bop, δ]; /-> ⊢ √(↑n + 1) * Y x (n + 1) 0 + l k * Y x n 0 = √(↑n + 1) * (Y x (n + 1) 0 - (N e0) (w (n + 1))) + l k * (Y x n 0 - (N e0) (w n)) + (√(↑n + 1) * (N e0) (w (n + 1)) + l k * (N e0) (w n)) -/ ring
    simp only [h3, map_add, map_smul, LinearMap.add_apply, LinearMap.smul_apply, smul_eq_mul, dot_e0 hD, h4, hs (bop _ _ _) e0] at h2
    --> h2 : 2 * (((dot D) (bop (l k) w n)) (bop (l k) (Y x) n) + bop (l k) δ n * (bop (l k) δ n + (N e0) (bop (l k) w n))) ≤ … + ((N (bop (l k) w n)) (bop (l k) w n) + bop (l k) δ n * (N e0) (bop (l k) w n) + bop (l k) δ n * ((N e0) (bop (l k) w n) + bop (l k) δ n * (N e0) e0))
    nlinarith [mul_le_mul_of_nonneg_left h1 (sq_nonneg (bop (l k) δ n))]
  have i2 := mul_le_mul_of_nonneg_left (sum_le_sum i2) hω.le
  --> i2 : ω k * ∑ i ∈ range K, (2 * ((dot D) (bop (l k) w i)) (bop (l k) (Y x) i) + bop (l k) δ i ^ 2) ≤ ω k * ∑ i ∈ range K, (ip (bop (l k) (fun x_1 => (slice x_1) x) i) (bop (l k) (fun x_1 => (slice x_1) x) i) + (N (bop (l k) w i)) (bop (l k) w i))
  have i3 := hgap K hK δ
  --> i3 : c * ∑ n ∈ range K, δ n ^ 2 ≤ ω k * ∑ n ∈ range K, bop (l k) δ n ^ 2 + c₂ * (∑ n ∈ range K, f n * δ n) ^ 2
  have e1 := congrArg (fun U => BS K (fun _ => dot D) U (Y x)) hU
  --> e1 : ((BS K fun x => dot D) U) (Y x) = ((BS K fun x => dot D) ((hm (ω k) (l k)) w + (km K N c c₂ f) w)) (Y x)
  have e2 := congrArg (fun U => BS K (fun _ => N) U w) hU
  --> e2 : ((BS K fun x => N) U) w = ((BS K fun x => N) ((hm (ω k) (l k)) w + (km K N c c₂ f) w)) w
  simp only [map_add, LinearMap.add_apply] at e1 e2
  --> e1 : ((BS K fun x => dot D) U) (Y x) = ((BS K fun x => dot D) ((hm (ω k) (l k)) w)) (Y x) + ((BS K fun x => dot D) ((km K N c c₂ f) w)) (Y x)
  --> e2 : ((BS K fun x => N) U) w = ((BS K fun x => N) ((hm (ω k) (l k)) w)) w + ((BS K fun x => N) ((km K N c c₂ f) w)) w
  rw [by_parts _ _ _ _ _ (by simp [Y, hx.sl_zero le_rfl]), km_form] at e1
  --> e1 : ((BS K fun x => dot D) U) (Y x) = ω k * ∑ n ∈ range K, ((dot D) (bop (l k) w n)) (bop (l k) (Y x) n) + ((c₂ * ∑ n ∈ range K, f n * (N e0) (w n)) * ∑ n ∈ range K, f n * ((dot D) e0) (Y x n) - c * ∑ n ∈ range K, (N e0) (w n) * ((dot D) e0) (Y x n))
  rw [by_parts _ _ _ _ _ (hw K (by omega)), km_form] at e2
  --> e2 : ((BS K fun x => N) U) w = ω k * ∑ n ∈ range K, (N (bop (l k) w n)) (bop (l k) w n) + ((c₂ * ∑ n ∈ range K, f n * (N e0) (w n)) * ∑ n ∈ range K, f n * (N e0) (w n) - c * ∑ n ∈ range K, (N e0) (w n) * (N e0) (w n))
  have e3 : ∑ n ∈ range K, δ n ^ 2 = ∑ n ∈ range K, Y x n 0 ^ 2 - 2 * ∑ n ∈ range K, N e0 (w n) * Y x n 0 +
      ∑ n ∈ range K, N e0 (w n) * N e0 (w n) := by
    rw [mul_sum, ← sum_sub_distrib, ← sum_add_distrib]; /-> ⊢ ∑ n ∈ range K, δ n ^ 2 = ∑ x_1 ∈ range K, (Y x x_1 0 ^ 2 - 2 * ((N e0) (w x_1) * Y x x_1 0) + (N e0) (w x_1) * (N e0) (w x_1)) -/ exact sum_congr rfl fun _ _ => by simp only [δ]; /-> x✝ : x✝¹ ∈ range K  ⊢ (Y x x✝¹ 0 - (N e0) (w x✝¹)) ^ 2 = Y x x✝¹ 0 ^ 2 - 2 * ((N e0) (w x✝¹) * Y x x✝¹ 0) + (N e0) (w x✝¹) * (N e0) (w x✝¹) -/ ring
  have e4 : ∑ n ∈ range K, f n * δ n = ∑ n ∈ range K, f n * Y x n 0 - ∑ n ∈ range K, f n * N e0 (w n) := by
    simp only [δ, mul_sub, sum_sub_distrib]
  have e5 : ∑ n ∈ range K, dot D ((v - U) n) (Y x n) = BS K (fun _ => dot D) v (Y x) - BS K (fun _ => dot D) U (Y x) := by
    simp [BS_apply]
  --> e5 : ∑ n ∈ range K, ((dot D) ((v - U) n)) (Y x n) = ((BS K fun x => dot D) v) (Y x) - ((BS K fun x => dot D) U) (Y x)
  have e6 (n) : y (slice n x) = Y x n := rfl
  rw [e3, e4] at i3
  --> i3 : c * (∑ n ∈ range K, Y x n 0 ^ 2 - 2 * ∑ n ∈ range K, (N e0) (w n) * Y x n 0 + ∑ n ∈ range K, (N e0) (w n) * (N e0) (w n)) ≤ … + c₂ * (∑ n ∈ range K, f n * Y x n 0 - ∑ n ∈ range K, f n * (N e0) (w n)) ^ 2
  rw [BS_apply] at hle
  --> hle : ∑ m ∈ range K, ((G ((p % 2 + m) % 2)) ((v - U) m)) ((v - U) m) + ((BS K fun x => N) U) w ≤ ((G' (p % 2)) ξ) ξ
  rw [hy0, eK_succ hx]
  --> ⊢ 2 * ((BS K fun x => dot D) v) (Y x) ≤ ∑ n ∈ range K, (eK E ω l (p + n) ((slice n) x) + ω k * ip (bop (l k) (fun x_1 => (slice x_1) x) n) (bop (l k) (fun x_1 => (slice x_1) x) n)) + c₂ * (∑ n ∈ range K, f n * Y x n 0) ^ 2 + ((G' (p % 2)) ξ) ξ
  simp only [sum_add_distrib, ← mul_sum, e6, dot_e0 hD, Nat.mod_add_mod] at i1 i2 e1 hle ⊢
  --> i1 : 2 * ∑ i ∈ range K, ((dot D) ((v - U) i)) (Y x i) ≤ ∑ x_1 ∈ range K, eK E ω l (p + x_1) ((slice x_1) x) + c * ∑ i ∈ range K, Y x i 0 ^ 2 + ∑ x ∈ range K, ((G ((p + x) % 2)) ((v - U) x)) ((v - U) x)
  --> i2 : ω k * (2 * ∑ i ∈ range K, … + ∑ x ∈ range K, bop (l k) δ x ^ 2) ≤ ω k * (∑ x_1 ∈ range K, ip (bop (l k) (fun x_2 => (slice x_2) x) x_1) (bop (l k) (fun x_2 => (slice x_2) x) x_1) + ∑ x ∈ range K, (N (bop (l k) w x)) (bop (l k) w x))
  --> e1 : ((BS K fun x => dot D) U) (Y x) = … + (… * ∑ x_1 ∈ range K, f x_1 * Y x x_1 0 - c * ∑ x_1 ∈ range K, (N e0) (w x_1) * Y x x_1 0)
  --> hle : ∑ x ∈ range K, ((G ((p + x) % 2)) ((v - U) x)) ((v - U) x) + ((BS K fun x => N) U) w ≤ ((G' (p % 2)) ξ) ξ
  --> ⊢ 2 * ((BS K fun x => dot D) v) (Y x) ≤ ∑ x_1 ∈ range K, eK E ω l (p + x_1) ((slice x_1) x) + ω k * ∑ i ∈ range K, ip (bop (l k) (fun x_1 => (slice x_1) x) i) (bop (l k) (fun x_1 => (slice x_1) x) i) + … + ((G' (p % 2)) ξ) ξ
  rw [e5] at i1
  --> i1 : 2 * (((BS K fun x => dot D) v) (Y x) - ((BS K fun x => dot D) U) (Y x)) ≤ …
  linarith

/-- Lowering the lift, by the Sherman-Morrison formula. -/
theorem Low.lower {E ω l k D G N c} (h : Low E ω l k D G N c) {c'} {G' : ℕ → BilinForm ℝ Vec} (hD : 0 < D) (hc : c' ≤ c)
    (h1 : ∀ p < 2, (c - c') * G p e0 e0 < 1)
    (hG : ∀ p < 2, ∀ ξ, G p ξ ξ + (c - c') / (1 - (c - c') * G p e0 e0) * ((G p e0 ξ + G p ξ e0) / 2) ^ 2 ≤ G' p ξ ξ) :
    Low E ω l k D G' N c' := by
  obtain ⟨y, hy⟩ := h
  --> y : Fn (Fin k) →ₗ[ℝ] Vec
  --> hy : ∀ (K : ℕ) (x : Fn (Fin k)), Bd K x → ∀ (ξ : Vec), 2 * ((dot D) ξ) (y x) ≤ ip x x + (N ξ) ξ ∧ ∀ (p : ℕ), 2 * ((dot D) ξ) (y x) ≤ eK E ω l p x + c * y x 0 ^ 2 + ((G (p % 2)) ξ) ξ
  refine ⟨y, fun K x hx ξ => ⟨(hy K x hx ξ).1, fun p => ?_⟩⟩
  --> K : ℕ;  x : Fn (Fin k);  hx : Bd K x;  ξ : Vec;  p : ℕ
  --> ⊢ 2 * ((dot D) ξ) (y x) ≤ eK E ω l p x + c' * y x 0 ^ 2 + ((G' (p % 2)) ξ) ξ
  have h2 := (hy K x hx (ξ + ((c - c') * y x 0) • e0)).2 p
  --> h2 : 2 * ((dot D) (ξ + ((c - c') * y x 0) • e0)) (y x) ≤ eK E ω l p x + c * y x 0 ^ 2 + ((G (p % 2)) (ξ + ((c - c') * y x 0) • e0)) (ξ + ((c - c') * y x 0) • e0)
  have h3 := hG (p % 2) (by omega) ξ
  --> h3 : ((G (p % 2)) ξ) ξ + (c - c') / (1 - (c - c') * ((G (p % 2)) e0) e0) * ((((G (p % 2)) e0) ξ + ((G (p % 2)) ξ) e0) / 2) ^ 2 ≤ ((G' (p % 2)) ξ) ξ
  have h4 := sub_pos.2 (h1 (p % 2) (by omega))
  --> h4 : 0 < 1 - (c - c') * ((G (p % 2)) e0) e0
  have h5 := sub_nonneg.2 hc
  --> h5 : 0 ≤ c - c'
  simp only [map_add, map_smul, LinearMap.add_apply, LinearMap.smul_apply, smul_eq_mul, dot_e0 hD] at h2
  --> h2 : 2 * (((dot D) ξ) (y x) + (c - c') * y x 0 * y x 0) ≤ eK E ω l p x + c * y x 0 ^ 2 + (((G (p % 2)) ξ) ξ + (c - c') * y x 0 * ((G (p % 2)) e0) ξ + (c - c') * y x 0 * (((G (p % 2)) ξ) e0 + (c - c') * y x 0 * ((G (p % 2)) e0) e0))
  have key (r q u t : ℝ) (hr : 0 ≤ r) (hq : 0 < q) : 2 * r * u * t - r * q * u ^ 2 ≤ r / q * t ^ 2 := by
    rw [div_mul_eq_mul_div, le_div_iff₀ hq]; /-> ⊢ (2 * r * u * t - r * q * u ^ 2) * q ≤ r * t ^ 2 -/ nlinarith [mul_nonneg hr (sq_nonneg (t - q * u))]
  linarith [key _ _ (y x 0) ((G (p % 2) e0 ξ + G (p % 2) ξ e0) / 2) h5 h4]

theorem Low.final {E ω l k D G N c} (h : Low E ω l k D G N c) (hD : 0 < D) (h1 : N e0 e0 ≤ 1) (hc : 0 ≤ c)
    (p K) (x : Fn (Fin k)) (hx : Bd K x) : 0 ≤ eK E ω l p x + c * ip x x := by
  obtain ⟨y, hy⟩ := h
  --> y : Fn (Fin k) →ₗ[ℝ] Vec
  --> hy : ∀ (K : ℕ) (x : Fn (Fin k)), Bd K x → ∀ (ξ : Vec), 2 * ((dot D) ξ) (y x) ≤ ip x x + (N ξ) ξ ∧ ∀ (p : ℕ), 2 * ((dot D) ξ) (y x) ≤ eK E ω l p x + c * y x 0 ^ 2 + ((G (p % 2)) ξ) ξ
  have h2 := (hy K x hx 0).2 p
  --> h2 : 2 * ((dot D) 0) (y x) ≤ eK E ω l p x + c * y x 0 ^ 2 + ((G (p % 2)) 0) 0
  have h3 := (hy K x hx (y x 0 • e0)).1
  --> h3 : 2 * ((dot D) (y x 0 • e0)) (y x) ≤ ip x x + (N (y x 0 • e0)) (y x 0 • e0)
  simp [dot_e0 hD] at h2 h3
  --> h2 : 0 ≤ eK E ω l p x + c * y x 0 ^ 2
  --> h3 : 2 * (y x 0 * y x 0) ≤ ip x x + y x 0 * (y x 0 * (N e0) e0)
  have : y x 0 ^ 2 ≤ ip x x := by nlinarith [mul_le_mul_of_nonneg_left h1 (sq_nonneg (y x 0))]
  nlinarith

/-- Trial states `v ξ`, whose norm is at most `N`, and whose energy in each family is at most `H`. -/
def Up (E : ℝ) (ω l : ℕ → ℝ) (k : ℕ) (fam : ℕ → ℕ) (H N : BilinForm ℝ Vec) : Prop :=
  ∃ (v : Vec →ₗ[ℝ] Fn (Fin k)) (K : ℕ), ∀ ξ, Bd K (v ξ) ∧ ip (v ξ) (v ξ) ≤ N ξ ξ ∧
    ∀ p, (∀ a, fam a ≠ p % 2 → ξ a = 0) → eK E ω l p (v ξ) ≤ H ξ ξ

theorem Up.step {E ω l k fam H N} (h : Up E ω l k fam H N) {d} {fam' : ℕ → ℕ} {H' N' : BilinForm ℝ Vec} (W : Vec →ₗ[ℝ] Sq)
    (hω : 0 < ω k) (hW : ∀ n, d ≤ n → ∀ ξ, W ξ n = 0)
    (hN : ∀ ξ, BS (d + 1) (fun _ => N) (W ξ) (W ξ) ≤ N' ξ ξ)
    (hH : ∀ p ξ, (∀ a, fam' a ≠ p % 2 → ξ a = 0) → (∀ n a, fam a ≠ (p + n) % 2 → W ξ n a = 0) ∧
      BS (d + 1) (fun _ => H) (W ξ) (W ξ) + BS (d + 1) (fun _ => N) (hm (ω k) (l k) (W ξ)) (W ξ) ≤ H' ξ ξ) :
    Up E ω l (k + 1) fam' H' N' := by
  obtain ⟨v, K, hv⟩ := h
  --> v : Vec →ₗ[ℝ] Fn (Fin k);  K : ℕ
  --> hv : ∀ (ξ : Vec), Bd K (v ξ) ∧ ip (v ξ) (v ξ) ≤ (N ξ) ξ ∧ ∀ (p : ℕ), (∀ (a : ℕ), fam a ≠ p % 2 → ξ a = 0) → eK E ω l p (v ξ) ≤ (H ξ) ξ
  let v' : Vec →ₗ[ℝ] Fn (Fin (k + 1)) :=
    { toFun := fun ξ c => v (W ξ (c (Fin.last k))) (Fin.init c)
      map_add' := fun _ _ => by ext; /-> x✝² x✝¹ : Vec;  x✝ : Fin (k + 1) → ℕ  ⊢ v (W (x✝² + x✝¹) (x✝ (Fin.last k))) (Fin.init x✝) = ((fun c => v (W x✝² (c (Fin.last k))) (Fin.init c)) + fun c => v (W x✝¹ (c (Fin.last k))) (Fin.init c)) x✝ -/ simp
      map_smul' := fun _ _ => by ext; simp }
  refine ⟨v', K + d + 1, fun ξ => ?_⟩
  --> ξ : Vec
  --> ⊢ Bd (K + d + 1) (v' ξ) ∧ ip (v' ξ) (v' ξ) ≤ (N' ξ) ξ ∧ ∀ (p : ℕ), (∀ (a : ℕ), fam' a ≠ p % 2 → ξ a = 0) → eK E ω l p (v' ξ) ≤ (H' ξ) ξ
  have hs (n) : slice n (v' ξ) = v (W ξ n) := by ext c; /-> c : Fin k → ℕ  ⊢ (slice n) (v' ξ) c = v (W ξ n) c -/ simp [slice_apply, v']
  have hb : Bd (K + d + 1) (v' ξ) := fun c hc => by
    --> c : Fin (k + 1) → ℕ;  hc : K + d + 1 ≤ deg c  ⊢ v' ξ c = 0
    rw [← Fin.snoc_init_self c, deg_snoc] at hc
    --> hc : K + d + 1 ≤ deg (Fin.init c) + c (Fin.last k)
    by_cases h : d ≤ c (Fin.last k)
    --> h : d ≤ c (Fin.last k)
    · simp [v', hW _ h]
    --> h : ¬d ≤ c (Fin.last k)
    · exact (hv _).1 _ (by omega)
  have ext (B) (u : Sq) : BS (d + 1) B u (W ξ) = BS (K + d + 1) B u (W ξ) := by
    rw [BS_apply, BS_apply]; /-> ⊢ ∑ m ∈ range (d + 1), ((B m) (u m)) (W ξ m) = ∑ m ∈ range (K + d + 1), ((B m) (u m)) (W ξ m) -/ exact sum_ext (by omega) fun n hn => by simp [hW n (by omega)]
  refine ⟨hb, le_trans ?_ (hN ξ), fun p hp => le_trans ?_ (hH p ξ hp).2⟩
  --> ⊢ ip (v' ξ) (v' ξ) ≤ ((BS (d + 1) fun x => N) (W ξ)) (W ξ)
  · rw [ext, ip_succ hb, BS_apply]
    --> ⊢ ∑ n ∈ range (K + d + 1), ip ((slice n) (v' ξ)) ((slice n) (v' ξ)) ≤ ∑ m ∈ range (K + d + 1), (N (W ξ m)) (W ξ m)
    exact sum_le_sum fun n _ => by rw [hs]; /-> n : ℕ;  x✝ : n ∈ range (K + d + 1)  ⊢ ip (v (W ξ n)) (v (W ξ n)) ≤ (N (W ξ n)) (W ξ n) -/ exact (hv _).2.1
  --> p : ℕ;  hp : ∀ (a : ℕ), fam' a ≠ p % 2 → ξ a = 0
  --> ⊢ eK E ω l p (v' ξ) ≤ ((BS (d + 1) fun x => H) (W ξ)) (W ξ) + ((BS (d + 1) fun x => N) ((hm (ω k) (l k)) (W ξ))) (W ξ)
  rw [ext, ext, eK_succ hb, by_parts _ _ _ _ _ (hW _ (by omega) ξ), BS_apply, mul_sum, ← sum_add_distrib]
  --> ⊢ ∑ n ∈ range (K + d + 1), (eK E ω l (p + n) ((slice n) (v' ξ)) + ω k * ip (bop (l k) (fun x => (slice x) (v' ξ)) n) (bop (l k) (fun x => (slice x) (v' ξ)) n)) ≤ ∑ x ∈ range (K + d + 1), ((H (W ξ x)) (W ξ x) + ω k * (N (bop (l k) (W ξ) x)) (bop (l k) (W ξ) x))
  refine sum_le_sum fun n _ => add_le_add ?_ (mul_le_mul_of_nonneg_left ?_ hω.le)
  --> n : ℕ;  x✝ : n ∈ range (K + d + 1)  ⊢ eK E ω l (p + n) ((slice n) (v' ξ)) ≤ (H (W ξ n)) (W ξ n)
  · rw [hs]; /-> ⊢ eK E ω l (p + n) (v (W ξ n)) ≤ (H (W ξ n)) (W ξ n) -/ exact (hv _).2.2 _ ((hH p ξ hp).1 n)
  --> n : ℕ;  x✝ : n ∈ range (K + d + 1)  ⊢ … ≤ (N (bop (l k) (W ξ) n)) (bop (l k) (W ξ) n)
  · rw [show bop (l k) (slice · (v' ξ)) n = v (bop (l k) (W ξ) n) by simp [bop, hs]]; /-> ⊢ ip (v (bop (l k) (W ξ) n)) (v (bop (l k) (W ξ) n)) ≤ (N (bop (l k) (W ξ) n)) (bop (l k) (W ξ) n) -/ exact (hv _).2.1

end
end SB

/-! ## The tables of numerics.py are the forms of the two steps -/
namespace SB
open Finset Numerics
open LinearMap (BilinForm)
noncomputable section

abbrev Tab := ℕ → ℕ → ℕ → ℝ
/-- The definitions of the tables of mode `k`. Nothing is assumed about `X` and `L`. -/
structure Site (k : ℕ) (X T L F : Tab) where
  D : ℕ → ℕ → ℝ
  Y : ℕ → ℕ → ℝ
  B : Tab
  C : Tab
  M : Tab
  N : Tab
  K : ℕ → ℕ → ℝ
  O : ℕ → ℕ → ℕ → Tab
  P : ℕ → ℕ → ℕ → ℕ → Tab
  Q : Tab
  A : ℕ → ℕ → ℝ
  S : ℕ → ℕ → ℝ
  hD : ∀ i r, D i r = ∑ t ∈ range (cnt k i), Numerics.val (ptr k i + t) *
    X (r / dim k) (min (r % dim k + Numerics.skip k (r / dim k) i) (dim k - 1)) (min (row (ptr k i + t)) (dim k - 1))
  hY : ∀ i r, Y i r = D i r
  hB : ∀ x i j, B x i j = ∑ t ∈ range (cnt k i), if j < nlong k then
    Numerics.val (ptr k i + t) * Y j (x * dim k + (min (row (ptr k i + t)) (dim k - 1) - Numerics.skip k x j)) else
    Numerics.val (ptr k i + t) * D j (x * dim k + (min (row (ptr k i + t)) (dim k - 1) - Numerics.skip k x j))
  hC : ∀ x i j, C x i j = if cnt k i < cnt k j then B x i j else B x j i
  hM : ∀ i s c, M i s c = C (keyx k s i c) i (keyj k s i c)
  hN : ∀ x i j, N x i j = if shelf k x i j < 5 ∧ keyx k (shelf k x i j) i (info k j / 1024) = x ∧
    keyj k (shelf k x i j) i (info k j / 1024) = j then M i (shelf k x i j) (info k j / 1024) else C x i j
  hK : ∀ b m, K b m = lift k 1 * coh k m * (∑ n ∈ range (lev k + 1), coh k n * D (seg k b n) (2 * dim k)) - lift k 0 * D (seg k b m) (2 * dim k)
  hO : ∀ x m i j b c, O x m i j b c = if term k b m i = 0 ∨ term k c m j = 0 then 0 else
    (if i ≠ 4 ∧ j ≠ 4 then coefs k m i j else (if i = 4 then K b m else coef k m i) * (if j = 4 then K c m else coef k m j)) *
      if ordered k x (term k b m i) (term k c m j) = 0 then N x (term k c m j) (term k b m i) else N x (term k b m i) (term k c m j)
  hP : ∀ x i0 ni j0 nj b c, P x i0 ni j0 nj b c = ∑ t ∈ range ((lev k + 1) * ni * nj),
    O (if x < 2 then (x + t / nj / ni) % 2 else x) (t / nj / ni) (i0 + t / nj % ni) (j0 + t % nj) b c
  hQ : ∀ z b c, Q z b c = if b < c then P z 0 1 0 1 b (c - 1) else if fam (k + 1) b ≠ fam (k + 1) c then 0 else
    if z = 0 then P 2 1 3 0 1 b c else if z = 1 then P (fam (k + 1) b) 1 4 1 4 b c + P 2 4 1 0 1 b c else P 3 0 1 0 1 b c
  hA : ∀ c b, A c b = let e := min (lo (k + 1) (fam (k + 1) b) + (c - dim (k + 1))) (dim (k + 1) - 1)
    if c < dim (k + 1) then P (fam (k + 1) b) 1 4 0 1 b c else Q 1 (max b e) (min b e) + Q 0 (max b e) (min b e)
  hF : ∀ p c j, F p c j = if j < size (k + 1) p then ∑ t ∈ range (j + 1), L p j t * A c (lo (k + 1) p + t) else 0
  hS : ∀ b c, S b c = let p := if b < c then 0 else 1; let e := if b < c then c - 1 else c
    Q p (min b e) (max b e + 1) - ∑ j ∈ range (size (k + 1) p), F p b j * F p e j
  hT : ∀ x b c, T x b c = if x = 0 then S (min b c) (max b c + 1) else if x = 1 then S (max b c) (min b c) else
    if x = 2 then Q 2 (min b c) (max b c + 1) else
      Q 2 (max b c) (min b c) + if k + 1 < modes then Q 0 (max b c) (min b c) else P 2 5 3 0 1 b c

def Shape (k : ℕ) : Prop := 1 < nseg k ∧ cnt k 0 = 0 ∧ sfam k 1 = 2 ∧ total k 1 = 1 ∧
  (∀ i < nseg k, ∀ t < cnt k i, fam k (min (row (ptr k i + t)) (dim k - 1)) = sfam k i) ∧
  (∀ b < dim (k + 1), ∀ n < lev k, seg k b n = 0 ∨
    seg k b n < nseg k ∧ sfam k (seg k b n) = if b = 0 then 2 else (fam (k + 1) b + n) % 2) ∧
  (k + 1 = modes ∨ om 1 k = om 0 k ∧ wt 1 k = wt 0 k)
def Symm (k : ℕ) (X : Tab) : Prop := ∀ x < 4, ∀ a < dim k, ∀ b < dim k, X x a b = X x b a

def vec (k i : ℕ) : Vec := ∑ t ∈ range (cnt k i), Numerics.val (ptr k i + t) • fun a => unit a (min (row (ptr k i + t)) (dim k - 1))
def VV (k b : ℕ) : Sq := fun n => vec k (seg k b n)
def FF (k : ℕ) (X : Tab) (x : ℕ) : BilinForm ℝ Sq := BS (lev k + 1) fun m => bil (dim k) (X (if x < 2 then (x + m) % 2 else x))
def KK (k : ℕ) (X : Tab) := km (lev k + 1) (bil (dim k) (X 2)) (lift k 0) (lift k 1) (coh k)
def UU (k : ℕ) (X : Tab) := hm (om 0 k) (lam 0 k) + KK k X

lemma dim_pos (k) : 0 < dim k := by unfold dim; /-> ⊢ 0 < 1 + size k 0 + size k 1 -/ omega
lemma dot_unit {D n} (h : n < D) (y : Vec) : dot D (fun a => unit a n) y = y n := by simp [dot_apply, unit, h]
lemma dot_vec (k i) (y : Vec) : dot (dim k) (vec k i) y =
    ∑ t ∈ range (cnt k i), Numerics.val (ptr k i + t) * y (min (row (ptr k i + t)) (dim k - 1)) := by
  simp only [vec, map_sum, map_smul, LinearMap.sum_apply, LinearMap.smul_apply, smul_eq_mul]
  --> ⊢ ∑ x ∈ range (cnt k i), Numerics.val (ptr k i + x) * ((dot (dim k)) fun a => unit a (min (row (ptr k i + x)) (dim k - 1))) y = …
  exact sum_congr rfl fun t _ => by rw [dot_unit (by have := dim_pos k; /-> t : ℕ;  x✝ : t ∈ range (cnt k i);  this : 0 < dim k  ⊢ min (row (ptr k i + t)) (dim k - 1) < dim k -/ omega)]
lemma bil_dot (D A u v) : bil D A u v = dot D u fun a => dot D v (A a) := by
  simp only [bil_apply, dot_apply, mul_sum]; /-> ⊢ ∑ i ∈ range D, ∑ j ∈ range D, u i * A i j * v j = ∑ x ∈ range D, ∑ i ∈ range D, u x * (v i * A x i) -/ exact sum_congr rfl fun _ _ => sum_congr rfl fun _ _ => by ring
lemma fam_two {k a} : fam k a = 2 ↔ a = 0 := by unfold fam; /-> ⊢ (if a = 0 then 2 else if a < 1 + size k 0 then 0 else 1) = 2 ↔ a = 0 -/ split_ifs <;> simp [*]
lemma minmax (F : ℕ → ℕ → ℝ) {b c : ℕ} (h : F c b = F b c) : F (min b c) (max b c) = F b c := by
  rcases le_total b c with h' | h' <;> simp [h', h]
lemma sum_grid (F : ℕ → ℕ → ℝ) (m n) : ∑ i ∈ range (m * n), F (i / n) (i % n) = ∑ i ∈ range m, ∑ j ∈ range n, F i j := by
  induction m with
  | zero => simp
  | succ m ih =>
    rw [Nat.succ_mul, sum_range_add, ih, sum_range_succ]; congr 1
    refine sum_congr rfl fun j hj => ?_
    rw [mem_range] at hj
    rw [add_comm, Nat.add_mul_div_right _ _ (by omega), Nat.add_mul_mod_self_right, Nat.div_eq_of_lt hj, Nat.mod_eq_of_lt hj, zero_add]

section
variable {k : ℕ} {X T L F : Tab}
lemma Symm.form (h : Symm k X) {x} (hx : x < 4) (u v) : bil (dim k) (X x) u v = bil (dim k) (X x) v u := by
  rw [bil_apply, bil_apply, sum_comm]
  --> ⊢ ∑ y ∈ range (dim k), ∑ x_1 ∈ range (dim k), u x_1 * X x x_1 y * v y = ∑ i ∈ range (dim k), ∑ j ∈ range (dim k), v i * X x i j * u j
  exact sum_congr rfl fun a ha => sum_congr rfl fun b hb => by rw [h x hx a (mem_range.1 ha) b (mem_range.1 hb)]; /-> a : ℕ;  ha : a ∈ range (dim k);  b : ℕ;  hb : b ∈ range (dim k)  ⊢ u b * X x b a * v a = v a * X x b a * u b -/ ring
lemma Symm.seq (h : Symm k X) {x} (hx : x < 4) (u v) : FF k X x u v = FF k X x v u := by
  rw [FF, BS_apply, BS_apply]; /-> ⊢ ∑ m ∈ range (lev k + 1), ((bil (dim k) (X (if x < 2 then (x + m) % 2 else x))) (u m)) (v m) = ∑ m ∈ range (lev k + 1), ((bil (dim k) (X (if x < 2 then (x + m) % 2 else x))) (v m)) (u m) -/ exact sum_congr rfl fun m _ => h.form (by split_ifs <;> omega) _ _
lemma Shape.zero (h : Shape k) : vec k 0 = 0 := by simp [vec, h.2.1]
lemma Shape.top (h : Shape k) (n) (hn : lev k ≤ n) (b) : VV k b n = 0 := by simp [VV, seg, hn.not_gt, h.zero]
lemma Shape.supp (h : Shape k) {i a} (hi : i < nseg k) (ha : fam k a ≠ sfam k i) : vec k i a = 0 := by
  rw [vec, Finset.sum_apply]
  --> ⊢ ∑ c ∈ range (cnt k i), (Numerics.val (ptr k i + c) • fun a => unit a (min (row (ptr k i + c)) (dim k - 1))) a = 0
  exact sum_eq_zero fun t ht => mul_eq_zero_of_right _ (show unit _ _ = 0 from if_neg fun e => ha (by rw [e]; /-> t : ℕ;  ht : t ∈ range (cnt k i);  e : a = min (row (ptr k i + t)) (dim k - 1)  ⊢ fam k (min (row (ptr k i + t)) (dim k - 1)) = sfam k i -/ exact h.2.2.2.2.1 i hi t (mem_range.1 ht)))
lemma Shape.first (h : Shape k) {i} (hi : i < nseg k) (h2 : sfam k i = 2) : vec k i = total k i • e0 := by
  rw [vec, total, sum_smul]
  --> ⊢ (∑ t ∈ range (cnt k i), Numerics.val (ptr k i + t) • fun a => unit a (min (row (ptr k i + t)) (dim k - 1))) = ∑ i_1 ∈ range (cnt k i), Numerics.val (ptr k i + i_1) • e0
  exact sum_congr rfl fun t ht => by rw [fam_two.1 ((h.2.2.2.2.1 i hi t (mem_range.1 ht)).trans h2)]; /-> t : ℕ;  ht : t ∈ range (cnt k i)  ⊢ (Numerics.val (ptr k i + t) • fun a => unit a 0) = Numerics.val (ptr k i + t) • e0 -/ rfl
lemma Shape.segs (h : Shape k) {b} (hb : b < dim (k + 1)) (n) : seg k b n = 0 ∨
    seg k b n < nseg k ∧ sfam k (seg k b n) = if fam (k + 1) b = 2 then 2 else (fam (k + 1) b + n) % 2 := by
  by_cases hn : n < lev k
  --> hn : n < lev k
  · simpa only [fam_two] using h.2.2.2.2.2.1 b hb n hn
  --> hn : ¬n < lev k
  · exact .inl (if_neg hn)
lemma hm_symm (h : Shape k) (hs : Symm k X) (ω l b c) :
    FF k X 2 (hm ω l (VV k b)) (VV k c) = FF k X 2 (hm ω l (VV k c)) (VV k b) := by
  simp only [FF, lt_irrefl, if_false]
  --> ⊢ ((BS (lev k + 1) fun m => bil (dim k) (X 2)) ((hm ω l) (VV k b))) (VV k c) = ((BS (lev k + 1) fun m => bil (dim k) (X 2)) ((hm ω l) (VV k c))) (VV k b)
  rw [by_parts _ _ _ _ _ (h.top _ (by omega) _), by_parts _ _ _ _ _ (h.top _ (by omega) _)]
  --> ⊢ ω * ∑ n ∈ range (lev k + 1), ((bil (dim k) (X 2)) (bop l (VV k b) n)) (bop l (VV k c) n) = ω * ∑ n ∈ range (lev k + 1), ((bil (dim k) (X 2)) (bop l (VV k c) n)) (bop l (VV k b) n)
  simp only [hs.form (x := 2) (by omega) (bop l (VV k b) _)]
lemma km_symm (u v) : FF k X 2 (KK k X u) v = FF k X 2 (KK k X v) u := by
  simp only [FF, KK, lt_irrefl, if_false, km_form, mul_comm (bil _ _ e0 (u _))]; ring

variable (s : Site k X T L F) (h : Shape k) (hs : Symm k X)
def Site.tv (b m i : ℕ) : Vec := (if i = 4 then s.K b m else coef k m i) • vec k (term k b m i)
def Site.TV (b i0 ni : ℕ) : Sq := fun m => ∑ i ∈ range ni, s.tv b m (i0 + i)
lemma Site.tv0 (b) : s.TV b 0 1 = VV k b := by funext m; /-> m : ℕ  ⊢ s.TV b 0 1 m = VV k b m -/ simp [Site.TV, Site.tv, coef, term, VV]
lemma Site.tv1 (b) : s.TV b 1 3 = hm (om 0 k) (lam 0 k) (VV k b) := by
  funext m; /-> m : ℕ  ⊢ s.TV b 1 3 m = (hm (om 0 k) (lam 0 k)) (VV k b) m -/ simp [Site.TV, Site.tv, coef, term, VV, sum_range_succ, band, hm_apply]
lemma Site.tv5 (b) : s.TV b 5 3 = hm (om 1 k) (lam 1 k) (VV k b) := by
  funext m; simp [Site.TV, Site.tv, coef, term, VV, sum_range_succ, band, hm_apply]
lemma Site.eqY (x i) {a} (ha : a < dim k) (h1 : Numerics.skip k x i ≤ a) :
    s.D i (x * dim k + (a - Numerics.skip k x i)) = dot (dim k) (vec k i) (X x a) := by
  have h2 : a - Numerics.skip k x i < dim k := by omega
  rw [s.hD, dot_vec, add_comm (x * _), Nat.add_mul_div_right _ _ (dim_pos k), Nat.add_mul_mod_self_right, Nat.div_eq_of_lt h2,
    Nat.mod_eq_of_lt h2, zero_add, Nat.sub_add_cancel h1, min_eq_left (show a ≤ dim k - 1 by omega)]
lemma Site.eqN (x i j) : s.N x i j = s.C x i j := by
  rw [s.hN]; split_ifs with h1
  --> h1 : shelf k x i j < 5 ∧ keyx k (shelf k x i j) i (info k j / 1024) = x ∧ keyj k (shelf k x i j) i (info k j / 1024) = j
  --> ⊢ s.M i (shelf k x i j) (info k j / 1024) = s.C x i j
  · rw [s.hM, h1.2.1, h1.2.2]
  --> h1 : ¬(shelf k x i j < 5 ∧ keyx k (shelf k x i j) i (info k j / 1024) = x ∧ keyj k (shelf k x i j) i (info k j / 1024) = j)
  --> ⊢ s.C x i j = s.C x i j
  · rfl
include h
lemma Site.tv4 (b) : s.TV b 4 1 = KK k X (VV k b) := by
  funext m
  --> m : ℕ  ⊢ s.TV b 4 1 m = (KK k X) (VV k b) m
  have h1 (i) : s.D i (2 * dim k) = dot (dim k) (vec k i) (X 2 0) := by simpa using s.eqY 2 i (dim_pos k) (by simp [Numerics.skip])
  simp [Site.TV, Site.tv, term, VV, KK, km_apply, h.first h.1 h.2.2.1, h.2.2.2.1, s.hK, h1, bil_dot, dot_e0 (dim_pos k)]
lemma Site.tv14 (b) : s.TV b 1 4 = UU k X (VV k b) := by
  rw [UU, LinearMap.add_apply, ← s.tv1, ← s.tv4 h]; funext m; /-> m : ℕ  ⊢ s.TV b 1 4 m = (s.TV b 1 3 + s.TV b 4 1) m -/ simp [Site.TV, sum_range_succ]
lemma Site.eqB {x i j} (hx : x ≠ 3 ∨ i < nseg k ∧ sfam k i = sfam k j) : s.B x i j = bil (dim k) (X x) (vec k i) (vec k j) := by
  simp only [s.hB, s.hY, ite_self]
  --> ⊢ ∑ x_1 ∈ range (cnt k i), Numerics.val (ptr k i + x_1) * s.D j (x * dim k + (min (row (ptr k i + x_1)) (dim k - 1) - skip k x j)) = …
  rw [← dot_vec k i fun a => s.D j (x * dim k + (a - Numerics.skip k x j)), bil_dot, dot_apply, dot_apply]
  --> ⊢ ∑ i_1 ∈ range (dim k), vec k i i_1 * s.D j (x * dim k + (i_1 - skip k x j)) = ∑ i_1 ∈ range (dim k), vec k i i_1 * ((dot (dim k)) (vec k j)) (X x i_1)
  refine sum_congr rfl fun a ha => ?_
  --> a : ℕ;  ha : a ∈ range (dim k)
  --> ⊢ vec k i a * s.D j (x * dim k + (a - skip k x j)) = vec k i a * ((dot (dim k)) (vec k j)) (X x a)
  by_cases h1 : Numerics.skip k x j ≤ a
  --> h1 : skip k x j ≤ a
  · rw [s.eqY _ _ (mem_range.1 ha) h1]
  --> h1 : ¬skip k x j ≤ a
  unfold Numerics.skip at h1; split_ifs at h1 with h4
  --> h4 : x = 3 ∧ sfam k j = 1;  h1 : ¬1 + size k 0 ≤ a
  · obtain ⟨h2, h3⟩ := hx.resolve_left (not_not.2 h4.1)
    --> h2 : i < nseg k;  h3 : sfam k i = sfam k j
    rw [h.supp h2 (by rw [h3, h4.2, fam]; split_ifs <;> omega), zero_mul, zero_mul]
  --> h4 : ¬(x = 3 ∧ sfam k j = 1);  h1 : ¬0 ≤ a
  · omega
include hs
lemma Site.eqP {x i0 ni j0 nj b c} (hx : x < 3 ∨ x = 3 ∧ i0 = 0 ∧ ni = 1 ∧ j0 = 0 ∧ nj = 1 ∧
    b < dim (k + 1) ∧ c < dim (k + 1) ∧ fam (k + 1) b = fam (k + 1) c) :
    s.P x i0 ni j0 nj b c = FF k X x (s.TV b i0 ni) (s.TV c j0 nj) := by
  rw [s.hP, FF, BS_apply, sum_grid fun t j => s.O (if x < 2 then (x + t / ni) % 2 else x) (t / ni) (i0 + t % ni) (j0 + j) b c,
    sum_grid fun m i => ∑ j ∈ range nj, s.O (if x < 2 then (x + m) % 2 else x) m (i0 + i) (j0 + j) b c]
  --> ⊢ ∑ i ∈ range (lev k + 1), ∑ j ∈ range ni, ∑ j_1 ∈ range nj, s.O (if x < 2 then (x + i) % 2 else x) i (i0 + j) (j0 + j_1) b c = ∑ m ∈ range (lev k + 1), ((bil (dim k) (X (if x < 2 then (x + m) % 2 else x))) (s.TV b i0 ni m)) (s.TV c j0 nj m)
  refine sum_congr rfl fun m _ => ?_
  --> m : ℕ;  x✝ : m ∈ range (lev k + 1)
  --> ⊢ ∑ j ∈ range ni, ∑ j_1 ∈ range nj, s.O (if x < 2 then (x + m) % 2 else x) m (i0 + j) (j0 + j_1) b c = …
  rw [Site.TV, Site.TV, LinearMap.map_sum₂]
  --> ⊢ … = ∑ i ∈ range ni, (… (s.tv b m (i0 + i))) (∑ i ∈ range nj, s.tv c m (j0 + i))
  refine sum_congr rfl fun i hi => ?_
  --> i : ℕ;  hi : i ∈ range ni
  --> ⊢ ∑ j ∈ range nj, s.O (if x < 2 then (x + m) % 2 else x) m (i0 + i) (j0 + j) b c = …
  rw [map_sum]; refine sum_congr rfl fun j hj => ?_
  --> j : ℕ;  hj : j ∈ range nj  ⊢ … = … (s.tv c m (j0 + j))
  rw [s.hO, Site.tv, Site.tv, LinearMap.map_smul₂, map_smul, smul_eq_mul, smul_eq_mul, ← mul_assoc]
  by_cases h0 : term k b m (i0 + i) = 0 ∨ term k c m (j0 + j) = 0
  --> h0 : term k b m (i0 + i) = 0 ∨ term k c m (j0 + j) = 0  ⊢ (long)
  · rw [if_pos h0]; /-> ⊢ 0 = ((if i0 + i = 4 then s.K b m else coef k m (i0 + i)) * if j0 + j = 4 then s.K c m else coef k m (j0 + j)) * (… (vec k (term k b m (i0 + i)))) (vec k (term k c m (j0 + j))) -/ rcases h0 with h0 | h0 <;> simp [h0, h.zero]
  --> h0 : ¬(term k b m (i0 + i) = 0 ∨ term k c m (j0 + j) = 0)  ⊢ (long)
  rw [if_neg h0, s.eqN, s.eqN, s.hC, s.hC]; congr 1
  --> ⊢ (if i0 + i ≠ 4 ∧ j0 + j ≠ 4 then coefs k m (i0 + i) (j0 + j) else (if i0 + i = 4 then s.K b m else coef k m (i0 + i)) * if j0 + j = 4 then s.K c m else coef k m (j0 + j)) = (if i0 + i = 4 then s.K b m else coef k m (i0 + i)) * if j0 + j = 4 then s.K c m else coef k m (j0 + j)
  · by_cases h1 : i0 + i = 4 <;> by_cases h2 : j0 + j = 4 <;> simp [h1, h2, coefs]
  have : (if x < 2 then (x + m) % 2 else x) ≠ 3 ∨ term k b m (i0 + i) < nseg k ∧ term k c m (j0 + j) < nseg k ∧
      sfam k (term k b m (i0 + i)) = sfam k (term k c m (j0 + j)) := by
    rcases hx with hx | ⟨rfl, rfl, rfl, rfl, rfl, hb, hc, hf⟩
    --> hx : x < 3
    · left; /-> ⊢ (if x < 2 then (x + m) % 2 else x) ≠ 3 -/ split_ifs <;> omega
    --> hi : i ∈ range 1;  h0 : ¬(term k b m (0 + i) = 0 ∨ term k c m (0 + j) = 0);  hj : j ∈ range 1
    --> hb : b < dim (k + 1);  hc : c < dim (k + 1);  hf : fam (k + 1) b = fam (k + 1) c
    --> ⊢ (if 3 < 2 then (3 + m) % 2 else 3) ≠ 3 ∨ term k b m (0 + i) < nseg k ∧ term k c m (0 + j) < nseg k ∧ sfam k (term k b m (0 + i)) = sfam k (term k c m (0 + j))
    obtain rfl : i = 0 := by simpa using hi
    --> ⊢ … ∨ term k b m (0 + 0) < nseg k ∧ term k c m (0 + j) < nseg k ∧ sfam k (term k b m (0 + 0)) = sfam k (term k c m (0 + j))
    obtain rfl : j = 0 := by simpa using hj
    --> ⊢ … ∨ term k b m (0 + 0) < nseg k ∧ term k c m (0 + 0) < nseg k ∧ sfam k (term k b m (0 + 0)) = sfam k (term k c m (0 + 0))
    obtain ⟨h1, h2⟩ := (h.segs hb m).resolve_left fun e => h0 (.inl e)
    --> h1 : seg k b m < nseg k
    --> h2 : sfam k (seg k b m) = if fam (k + 1) b = 2 then 2 else (fam (k + 1) b + m) % 2
    obtain ⟨h3, h4⟩ := (h.segs hc m).resolve_left fun e => h0 (.inr e)
    --> h3 : seg k c m < nseg k
    --> h4 : sfam k (seg k c m) = if fam (k + 1) c = 2 then 2 else (fam (k + 1) c + m) % 2
    exact .inr ⟨h1, h3, h2.trans (hf ▸ h4.symm)⟩
  rw [s.eqB h (this.imp_right fun e => ⟨e.1, e.2.2⟩), s.eqB h (this.imp_right fun e => ⟨e.2.1, e.2.2.symm⟩),
    hs.form (by split_ifs <;> omega) (vec k (term k c m _))]
  simp only [ite_self]
lemma Site.eqP' {x} (hx : x < 3) (i0 ni j0 nj b c) : s.P x i0 ni j0 nj b c = FF k X x (s.TV b i0 ni) (s.TV c j0 nj) :=
  s.eqP h hs (.inl hx)
lemma Site.eqQ {x} (hx : x < 3) (b c) : s.Q x (min b c) (max b c + 1) = FF k X x (VV k b) (VV k c) := by
  rw [s.hQ, if_pos (by omega), s.eqP' h hs hx, s.tv0, s.tv0]
  --> ⊢ ((FF k X x) (VV k (min b c))) (VV k (max b c + 1 - 1)) = ((FF k X x) (VV k b)) (VV k c)
  exact minmax (fun b c => FF k X x (VV k b) (VV k c)) (hs.seq (by omega) _ _)
lemma Site.eqQ0 {b c} (hf : fam (k + 1) b = fam (k + 1) c) :
    s.Q 0 (max b c) (min b c) = FF k X 2 (hm (om 0 k) (lam 0 k) (VV k b)) (VV k c) := by
  wlog hbc : c ≤ b generalizing b c
  --> this : ∀ {b c : ℕ}, fam (k + 1) b = fam (k + 1) c → c ≤ b → s.Q 0 (max b c) (min b c) = ((FF k X 2) ((hm (om 0 k) (lam 0 k)) (VV k b))) (VV k c)
  --> hbc : ¬c ≤ b
  · rw [min_comm, max_comm, this hf.symm (by omega), hm_symm h hs]
  --> hbc : c ≤ b
  rw [min_eq_right hbc, max_eq_left hbc, s.hQ]
  --> ⊢ (if b < c then s.P 0 0 1 0 1 b (c - 1) else if fam (k + 1) b ≠ fam (k + 1) c then 0 else if 0 = 0 then s.P 2 1 3 0 1 b c else if 0 = 1 then s.P (fam (k + 1) b) 1 4 1 4 b c + s.P 2 4 1 0 1 b c else s.P 3 0 1 0 1 b c) = …
  simp [hbc.not_gt, hf, s.eqP' h hs (x := 2) (by omega), s.tv0, s.tv1]
include s
lemma Site.gram (ξ) : bil (dim (k + 1)) (T 2) ξ ξ = FF k X 2 (comb (dim (k + 1)) (VV k) ξ) (comb (dim (k + 1)) (VV k) ξ) := by
  rw [← bil_comb]; congr 3; funext b c
  --> b c : ℕ  ⊢ T 2 b c = ((FF k X 2) (VV k b)) (VV k c)
  rw [s.hT, if_neg (by omega), if_neg (by omega), if_pos rfl, s.eqQ h hs (by omega)]

lemma Site.eqT {p} (hp : p < 2) (b c) :
    T p b c = FF k X p (VV k b) (VV k c) - ∑ j ∈ range (size (k + 1) p), 1 * F p b j * F p c j := by
  rw [s.hT]; simp only [s.hS]
  have h1 : min b c < max b c + 1 := by omega
  have h2 : ¬max b c < min b c := by omega
  simp only [h1, h2, if_true, if_false, s.eqQ h hs (x := 0) (by omega), s.eqQ h hs (x := 1) (by omega)]
  have h3 := hs.seq (x := p) (by omega) (VV k c) (VV k b)
  --> h3 : ((FF k X p) (VV k c)) (VV k b) = ((FF k X p) (VV k b)) (VV k c)  ⊢ (long)
  interval_cases p <;> rcases le_total b c with h' | h' <;> simp [h', h3, mul_comm]

lemma Site.inverse {p} (hp : p < 2)
    (hL : psd (size (k + 1) p) fun i j => unit j i - ∑ t ∈ range (i + 1), L p i t * F p (dim (k + 1) + t) j) (ξ) :
    ∃ w : Sq, (∀ n, lev k ≤ n → w n = 0) ∧ FF k X p (comb (dim (k + 1)) (VV k) ξ - UU k X w) (comb (dim (k + 1)) (VV k) ξ - UU k X w) +
      FF k X 2 (UU k X w) w ≤ bil (dim (k + 1)) (T p) ξ ξ := by
  let Z (j : ℕ) : Sq := ∑ t ∈ range (j + 1), L p j t • VV k (lo (k + 1) p + t)
  let A : BilinForm ℝ Sq := (FF k X p).comp (UU k X) (UU k X) + (FF k X 2).comp (UU k X) .id
  have hf (j) (hj : j < size (k + 1) p) : fam (k + 1) (lo (k + 1) p + j) = p ∧ lo (k + 1) p + j ≤ dim (k + 1) - 1 := by
    interval_cases p <;> simp [fam, lo, dim] <;> omega
  have hA (b c) (hb : fam (k + 1) b = p) (hc : fam (k + 1) c = p) : s.Q 1 (max b c) (min b c) =
      FF k X p (UU k X (VV k b)) (UU k X (VV k c)) + FF k X 2 (KK k X (VV k b)) (VV k c) := by
    wlog hbc : c ≤ b generalizing b c
    --> this : ∀ (b c : ℕ), fam (k + 1) b = p → fam (k + 1) c = p → c ≤ b → s.Q 1 (max b c) (min b c) = ((FF k X p) ((UU k X) (VV k b))) ((UU k X) (VV k c)) + ((FF k X 2) ((KK k X) (VV k b))) (VV k c)
    --> hbc : ¬c ≤ b
    · rw [min_comm, max_comm, this c b hc hb (by omega), hs.seq (x := p) (by omega), km_symm]
    --> hbc : c ≤ b
    rw [min_eq_right hbc, max_eq_left hbc, s.hQ, hb, hc]
    --> ⊢ (if b < c then s.P 1 0 1 0 1 b (c - 1) else if p ≠ p then 0 else if 1 = 0 then s.P 2 1 3 0 1 b c else if 1 = 1 then s.P p 1 4 1 4 b c + s.P 2 4 1 0 1 b c else s.P 3 0 1 0 1 b c) = …
    simp [hbc.not_gt, s.eqP' h hs (x := p) (by omega), s.eqP' h hs (x := 2) (by omega), s.tv0, s.tv4 h, s.tv14 h]
  have hF (c) (hc : c ∈ range (dim (k + 1))) (j) (hj : j ∈ range (size (k + 1) p)) : F p c j = FF k X p (UU k X (Z j)) (VV k c) := by
    rw [mem_range] at hc hj
    --> hc : c < dim (k + 1);  hj : j < size (k + 1) p
    rw [s.hF, if_pos hj, map_sum, LinearMap.map_sum₂]
    --> ⊢ ∑ t ∈ range (j + 1), L p j t * s.A c (lo (k + 1) p + t) = ∑ i ∈ range (j + 1), ((FF k X p) ((UU k X) (L p j i • VV k (lo (k + 1) p + i)))) (VV k c)
    refine sum_congr rfl fun t ht => ?_
    --> t : ℕ;  ht : t ∈ range (j + 1)
    --> ⊢ L p j t * s.A c (lo (k + 1) p + t) = ((FF k X p) ((UU k X) (L p j t • VV k (lo (k + 1) p + t)))) (VV k c)
    rw [mem_range] at ht
    --> ht : t < j + 1
    rw [s.hA]; dsimp only
    rw [if_pos hc, (hf t (by omega)).1, s.eqP' h hs (by omega), s.tv0, s.tv14 h]; /-> ⊢ L p j t * ((FF k X p) ((UU k X) (VV k (lo (k + 1) p + t)))) (VV k c) = … -/ simp
  have hF' (i) (hi : i < size (k + 1) p) (j) (hj : j < size (k + 1) p) : F p (dim (k + 1) + i) j = A (Z j) (VV k (lo (k + 1) p + i)) := by
    rw [s.hF, if_pos hj, LinearMap.map_sum₂]
    --> ⊢ ∑ t ∈ range (j + 1), L p j t * s.A (dim (k + 1) + i) (lo (k + 1) p + t) = ∑ i_1 ∈ range (j + 1), (A (L p j i_1 • VV k (lo (k + 1) p + i_1))) (VV k (lo (k + 1) p + i))
    refine sum_congr rfl fun t ht => ?_
    --> t : ℕ;  ht : t ∈ range (j + 1)
    --> ⊢ … = (A (L p j t • VV k (lo (k + 1) p + t))) (VV k (lo (k + 1) p + i))
    have h1 := (hf t (by rw [mem_range] at ht; omega)).1
    --> h1 : fam (k + 1) (lo (k + 1) p + t) = p
    rw [s.hA]; dsimp only
    rw [if_neg (by omega), h1, Nat.add_sub_cancel_left, min_eq_left (hf i hi).2, hA _ _ h1 (hf i hi).1,
      s.eqQ0 h hs (h1.trans (hf i hi).1.symm), LinearMap.map_smul₂, smul_eq_mul]
    --> ⊢ L p j t * (((FF k X p) ((UU k X) (VV k (lo (k + 1) p + t)))) ((UU k X) (VV k (lo (k + 1) p + i))) + ((FF k X 2) ((KK k X) (VV k (lo (k + 1) p + t)))) (VV k (lo (k + 1) p + i)) + ((FF k X 2) ((hm (om 0 k) (lam 0 k)) (VV k (lo (k + 1) p + t)))) (VV k (lo (k + 1) p + i))) = L p j t * (A (VV k (lo (k + 1) p + t))) (VV k (lo (k + 1) p + i))
    congr 1; simp [A, UU]; ring
  let γ : Vec := fun j => dot (dim (k + 1)) (fun c => F p c j) ξ
  refine ⟨comb (size (k + 1) p) Z γ, fun n hn => comb_zero (fun b => by simp [Z, h.top n hn]) γ, ?_⟩
  --> ⊢ ((FF k X p) ((comb (dim (k + 1)) (VV k)) ξ - (UU k X) ((comb (size (k + 1) p) Z) γ))) ((comb (dim (k + 1)) (VV k)) ξ - (UU k X) ((comb (size (k + 1) p) Z) γ)) + ((FF k X 2) ((UU k X) ((comb (size (k + 1) p) Z) γ))) ((comb (size (k + 1) p) Z) γ) ≤ ((bil (dim (k + 1)) (T p)) ξ) ξ
  have h1 : A (comb (size (k + 1) p) Z γ) (comb (size (k + 1) p) Z γ) ≤ ∑ j ∈ range (size (k + 1) p), γ j * γ j := by
    have := (psd_iff _ _).1 hL γ
    --> this : 0 ≤ ((bil (size (k + 1) p) fun i j => unit j i - ∑ t ∈ range (i + 1), L p i t * F p (dim (k + 1) + t) j) γ) γ
    rw [bil_sub, sub_nonneg] at this
    --> this : ((bil (size (k + 1) p) fun i j => …) γ) γ ≤ ((bil (size (k + 1) p) fun i j => unit j i) γ) γ
    clear_value A
    rw [← LinearMap.BilinForm.flip_apply A, ← bil_comb]
    --> ⊢ ((bil (size (k + 1) p) fun b c => ((BilinForm.flipHom A) (Z b)) (Z c)) γ) γ ≤ …
    refine le_trans (le_of_eq ?_) (this.trans_eq ?_)
    --> ⊢ … = ((bil (size (k + 1) p) fun i j => ∑ t ∈ range (i + 1), L p i t * F p (dim (k + 1) + t) j) γ) γ
    · rw [bil_apply, bil_apply]
      --> ⊢ ∑ i ∈ range (size (k + 1) p), ∑ j ∈ range (size (k + 1) p), γ i * ((BilinForm.flipHom A) (Z i)) (Z j) * γ j = ∑ i ∈ range (size (k + 1) p), ∑ j ∈ range (size (k + 1) p), (γ i * …) * γ j
      refine sum_congr rfl fun i hi => sum_congr rfl fun j hj => ?_
      --> i : ℕ;  hi : i ∈ range (size (k + 1) p);  j : ℕ;  hj : j ∈ range (size (k + 1) p)
      --> ⊢ γ i * ((BilinForm.flipHom A) (Z i)) (Z j) * γ j = (γ i * ∑ t ∈ range (i + 1), L p i t * F p (dim (k + 1) + t) j) * γ j
      congr 2; rw [LinearMap.map_sum₂]
      --> ⊢ ∑ i_1 ∈ range (i + 1), ((BilinForm.flipHom A) (L p i i_1 • VV k (lo (k + 1) p + i_1))) (Z j) = …
      refine sum_congr rfl fun t ht => ?_
      --> t : ℕ;  ht : t ∈ range (i + 1)
      --> ⊢ ((BilinForm.flipHom A) (L p i t • VV k (lo (k + 1) p + t))) (Z j) = L p i t * F p (dim (k + 1) + t) j
      rw [mem_range] at hi hj ht
      --> hi : i < size (k + 1) p;  hj : j < size (k + 1) p;  ht : t < i + 1
      rw [hF' t (by omega) j hj, LinearMap.map_smul₂, LinearMap.BilinForm.flip_apply, smul_eq_mul]
    --> ⊢ ((bil (size (k + 1) p) fun i j => unit j i) γ) γ = ∑ j ∈ range (size (k + 1) p), γ j * γ j
    · rw [bil_apply]; /-> ⊢ ∑ i ∈ range (size (k + 1) p), ∑ j ∈ range (size (k + 1) p), γ i * unit j i * γ j = … -/ exact sum_congr rfl fun a ha => by simp [unit, mem_range.1 ha]
  have h2 : FF k X p (UU k X (comb (size (k + 1) p) Z γ)) (comb (dim (k + 1)) (VV k) ξ) = ∑ j ∈ range (size (k + 1) p), γ j * γ j := by
    rw [comb_apply, map_sum, LinearMap.map_sum₂]
    --> ⊢ ∑ i ∈ range (size (k + 1) p), ((FF k X p) ((UU k X) (γ i • Z i))) ((comb (dim (k + 1)) (VV k)) ξ) = …
    refine sum_congr rfl fun j hj => ?_
    --> j : ℕ;  hj : j ∈ range (size (k + 1) p)
    --> ⊢ ((FF k X p) ((UU k X) (γ j • Z j))) ((comb (dim (k + 1)) (VV k)) ξ) = γ j * γ j
    rw [map_smul, LinearMap.map_smul₂, smul_eq_mul, comb_apply, map_sum]; congr 1
    --> ⊢ ∑ x ∈ range (dim (k + 1)), ((FF k X p) ((UU k X) (Z j))) (ξ x • VV k x) = γ j
    simp only [γ, dot_apply]
    --> ⊢ … = ∑ i ∈ range (dim (k + 1)), F p i j * ξ i
    exact sum_congr rfl fun c hc => by rw [hF c hc j hj, map_smul, smul_eq_mul, mul_comm]
  rw [funext₂ (s.eqT h hs hp), bil_sub, bil_comb, bil_sum]
  --> ⊢ … ≤ ((FF k X p) ((comb (dim (k + 1)) (VV k)) ξ)) ((comb (dim (k + 1)) (VV k)) ξ) - ∑ m ∈ range (size (k + 1) p), ((bil (dim (k + 1)) fun a b => 1 * F p a m * F p b m) ξ) ξ
  simp only [bil_one]
  --> ⊢ … ≤ … - ∑ x ∈ range (size (k + 1) p), 1 * ((dot (dim (k + 1))) fun i => F p i x) ξ * ((dot (dim (k + 1))) fun i => F p i x) ξ
  simp only [A, LinearMap.add_apply, LinearMap.BilinForm.comp_apply, LinearMap.id_apply] at h1
  --> h1 : ((FF k X p) ((UU k X) ((comb (size (k + 1) p) Z) γ))) ((UU k X) ((comb (size (k + 1) p) Z) γ)) + ((FF k X 2) ((UU k X) ((comb (size (k + 1) p) Z) γ))) ((comb (size (k + 1) p) Z) γ) ≤ …
  simp only [map_sub, LinearMap.sub_apply, one_mul, hs.seq (x := p) (by omega) (comb _ (VV k) ξ) (UU k X _)]
  change _ ≤ _ - ∑ j ∈ range (size (k + 1) p), γ j * γ j
  linarith

lemma Site.energy {p} {ξ : Vec} (hξ : ∀ a, fam (k + 1) a ≠ p % 2 → ξ a = 0) : bil (dim (k + 1)) (T 3) ξ ξ =
    (FF k X 3 + (FF k X 2).comp (hm (om 1 k) (lam 1 k)) .id) (comb (dim (k + 1)) (VV k) ξ) (comb (dim (k + 1)) (VV k) ξ) := by
  rw [← bil_comb, bil_apply, bil_apply]
  --> ⊢ ∑ i ∈ range (dim (k + 1)), ∑ j ∈ range (dim (k + 1)), ξ i * T 3 i j * ξ j = ∑ i ∈ range (dim (k + 1)), ∑ j ∈ range (dim (k + 1)), ξ i * (… (VV k i)) (VV k j) * ξ j
  refine sum_congr rfl fun b hb => sum_congr rfl fun c hc => ?_
  --> b : ℕ;  hb : b ∈ range (dim (k + 1));  c : ℕ;  hc : c ∈ range (dim (k + 1))
  --> ⊢ ξ b * T 3 b c * ξ c = ξ b * (… (VV k b)) (VV k c) * ξ c
  rw [mem_range] at hb hc
  --> hb : b < dim (k + 1);  hc : c < dim (k + 1)
  by_cases hf : fam (k + 1) b = fam (k + 1) c
  swap
  --> hf : ¬fam (k + 1) b = fam (k + 1) c
  · by_cases h1 : fam (k + 1) b = p % 2
    --> h1 : fam (k + 1) b = p % 2
    · simp [hξ c (by omega)]
    --> h1 : ¬fam (k + 1) b = p % 2
    · simp [hξ b h1]
  --> hf : fam (k + 1) b = fam (k + 1) c
  congr 2
  --> ⊢ T 3 b c = ((FF k X 3 + (FF k X 2).comp (hm (om 1 k) (lam 1 k)) LinearMap.id) (VV k b)) (VV k c)
  rw [s.hT, if_neg (by omega), if_neg (by omega), if_neg (by omega)]
  --> ⊢ (s.Q 2 (max b c) (min b c) + if k + 1 < modes then s.Q 0 (max b c) (min b c) else s.P 2 5 3 0 1 b c) = …
  simp only [LinearMap.add_apply, LinearMap.BilinForm.comp_apply, LinearMap.id_apply]
  --> ⊢ … = ((FF k X 3) (VV k b)) (VV k c) + ((FF k X 2) ((hm (om 1 k) (lam 1 k)) (VV k b))) (VV k c)
  congr 1
  --> ⊢ s.Q 2 (max b c) (min b c) = ((FF k X 3) (VV k b)) (VV k c)
  · wlog hbc : c ≤ b generalizing b c
    --> this : ∀ b < dim (k + 1), ∀ c < dim (k + 1), fam (k + 1) b = fam (k + 1) c → c ≤ b → s.Q 2 (max b c) (min b c) = ((FF k X 3) (VV k b)) (VV k c)
    --> hbc : ¬c ≤ b
    · rw [min_comm, max_comm, this c hc b hb hf.symm (by omega), hs.seq (x := 3) (by omega)]
    --> hbc : c ≤ b
    rw [min_eq_right hbc, max_eq_left hbc, s.hQ, s.eqP h hs (.inr ⟨rfl, rfl, rfl, rfl, rfl, hb, hc, hf⟩)]
    --> ⊢ (if b < c then s.P 2 0 1 0 1 b (c - 1) else if fam (k + 1) b ≠ fam (k + 1) c then 0 else if 2 = 0 then s.P 2 1 3 0 1 b c else if 2 = 1 then s.P (fam (k + 1) b) 1 4 1 4 b c + s.P 2 4 1 0 1 b c else ((FF k X 3) (s.TV b 0 1)) (s.TV c 0 1)) = ((FF k X 3) (VV k b)) (VV k c)
    simp [hbc.not_gt, hf, s.tv0]
  --> ⊢ (if k + 1 < modes then s.Q 0 (max b c) (min b c) else s.P 2 5 3 0 1 b c) = …
  rw [s.eqQ0 h hs hf, s.eqP' h hs (x := 2) (by omega), s.tv0, s.tv5, ite_eq_right_iff]
  --> ⊢ k + 1 < modes → ((FF k X 2) ((hm (om 0 k) (lam 0 k)) (VV k b))) (VV k c) = …
  intro hk
  --> hk : k + 1 < modes
  obtain ⟨h1, h2⟩ := h.2.2.2.2.2.2.resolve_left hk.ne
  --> h1 : om 1 k = om 0 k;  h2 : wt 1 k = wt 0 k
  simp only [lam, h1, h2]
end

lemma gap_facts {k} (h : Shape k) (hω : 0 < om 0 k) (h1 : lift k 0 ≤ om 0 k ∧ 2 * lam 0 k ^ 2 + 1 ≤ lev k ∧
    psd (lev k + 1) fun i j => ∑ n ∈ range (lev k), om 0 k * brow 0 k n i * brow 0 k n j + lift k 1 * coh k i * coh k j -
      om 0 k * lam 0 k ^ 2 * unit i (lev k) * unit j (lev k) - ∑ n ∈ range (lev k + 1), lift k 0 * unit i n * unit j n) :
    Gap (lev k) (om 0 k) (lam 0 k) (lift k 0) (lift k 1) (coh k) := by
  refine gap_of hω h1.1 h1.2.1 (fun n hn => by simp [coh, seg, hn.not_gt, total, h.2.1]) fun δ => ?_
  --> δ : Vec
  --> ⊢ lift k 0 * ∑ n ∈ range (lev k + 1), δ n ^ 2 + om 0 k * lam 0 k ^ 2 * δ (lev k) ^ 2 ≤ om 0 k * ∑ n ∈ range (lev k), bop (lam 0 k) δ n ^ 2 + lift k 1 * (∑ n ∈ range (lev k + 1), coh k n * δ n) ^ 2
  have h2 := (psd_iff _ _).1 h1.2.2 δ
  --> h2 : 0 ≤ ((bil (lev k + 1) fun i j => ∑ n ∈ range (lev k), om 0 k * brow 0 k n i * brow 0 k n j + lift k 1 * coh k i * coh k j - om 0 k * lam 0 k ^ 2 * unit i (lev k) * unit j (lev k) - ∑ n ∈ range (lev k + 1), lift k 0 * unit i n * unit j n) δ) δ
  simp only [bil_add, bil_sub, bil_sum, bil_one, dot_unit (Nat.lt_add_one _)] at h2
  --> h2 : 0 ≤ ∑ x ∈ range (lev k), om 0 k * ((dot (lev k + 1)) (brow 0 k x)) δ * ((dot (lev k + 1)) (brow 0 k x)) δ + lift k 1 * ((dot (lev k + 1)) (coh k)) δ * ((dot (lev k + 1)) (coh k)) δ - om 0 k * lam 0 k ^ 2 * δ (lev k) * δ (lev k) - ∑ x ∈ range (lev k + 1), lift k 0 * ((dot (lev k + 1)) fun i => unit i x) δ * ((dot (lev k + 1)) fun i => unit i x) δ
  rw [sum_congr rfl (g := fun n => om 0 k * bop (lam 0 k) δ n ^ 2), sum_congr (s₁ := range (lev k + 1)) rfl (g := fun n => lift k 0 * δ n ^ 2),
    ← mul_sum, ← mul_sum, dot_apply] at h2
  --> h2 : 0 ≤ om 0 k * ∑ i ∈ range (lev k), bop (lam 0 k) δ i ^ 2 + (lift k 1 * ∑ i ∈ range (lev k + 1), coh k i * δ i) * ∑ i ∈ range (lev k + 1), coh k i * δ i - … - lift k 0 * ∑ i ∈ range (lev k + 1), δ i ^ 2
  · linarith
  --> h2 : 0 ≤ ∑ n ∈ range (lev k), om 0 k * bop (lam 0 k) δ n ^ 2 + … - … - …
  --> ⊢ ∀ x ∈ range (lev k + 1), lift k 0 * ((dot (lev k + 1)) fun i => unit i x) δ * ((dot (lev k + 1)) fun i => unit i x) δ = lift k 0 * δ x ^ 2
  · intro n hn; rw [dot_unit (mem_range.1 hn)]; /-> n : ℕ;  hn : n ∈ range (lev k + 1)  ⊢ lift k 0 * δ n * δ n = lift k 0 * δ n ^ 2 -/ ring
  --> ⊢ ∀ x ∈ range (lev k), om 0 k * ((dot (lev k + 1)) (brow 0 k x)) δ * ((dot (lev k + 1)) (brow 0 k x)) δ = om 0 k * bop (lam 0 k) δ x ^ 2
  · intro n hn; rw [mem_range] at hn
    --> n : ℕ;  hn : n < lev k
    --> ⊢ om 0 k * ((dot (lev k + 1)) (brow 0 k n)) δ * ((dot (lev k + 1)) (brow 0 k n)) δ = om 0 k * bop (lam 0 k) δ n ^ 2
    simp [dot_apply, brow, unit, add_mul, sum_add_distrib, hn, hn.le, bop]; /-> ⊢ om 0 k * (√(↑n + 1) * δ (n + 1) + lam 0 k * δ n) * (√(↑n + 1) * δ (n + 1) + lam 0 k * δ n) = om 0 k * (√(↑n + 1) * δ (n + 1) + lam 0 k * δ n) ^ 2 -/ ring

theorem sparse (hsite : ∀ k < modes, Nonempty (Site k (X k) (T k) (L k) (F k))) (facts : Facts) : Claim lower ∧ ¬Claim upper := by
  obtain ⟨hbath, hshape, hgap, hpsd, hsym, hstart, hlow, hup, -⟩ := facts
  --> hbath : ∀ u < 2, (∀ j < modes, 0 < om u j ∧ 0 ≤ wt u j ∧ ∀ l < modes, l = j ∨ om u l ≠ om u j) ∧ bath u 3 modes ^ 2 ≤ sign u * power * const u ∧ ∑ j ∈ range modes, (|miss1 u j| / om u j + |miss2 u j| / om u j ^ 2 + pole u 3 j - sign u * (power + 1) * wt u j) ≤ sign u * (power * const u - 1) - bath u 2 modes ^ 2
  --> hshape : ∀ k < modes, 1 < nseg k ∧ cnt k 0 = 0 ∧ sfam k 1 = 2 ∧ total k 1 = 1 ∧ (∀ i < nseg k, ∀ t < cnt k i, fam k (min (row (ptr k i + t)) (dim k - 1)) = sfam k i) ∧ (∀ b < dim (k + 1), ∀ n < lev k, seg k b n = 0 ∨ seg k b n < nseg k ∧ sfam k (seg k b n) = if b = 0 then 2 else (fam (k + 1) b + n) % 2) ∧ (k + 1 = modes ∨ om 1 k = om 0 k ∧ wt 1 k = wt 0 k)
  --> hgap : ∀ k < modes, lift k 0 ≤ om 0 k ∧ 2 * lam 0 k ^ 2 + 1 ≤ ↑(lev k) ∧ psd (lev k + 1) fun i j => ∑ n ∈ range (lev k), om 0 k * brow 0 k n i * brow 0 k n j + lift k 1 * coh k i * coh k j - om 0 k * lam 0 k ^ 2 * unit i (lev k) * unit j (lev k) - ∑ n ∈ range (lev k + 1), lift k 0 * unit i n * unit j n
  --> hpsd : ∀ k < modes, lift (k + 1) 0 ≤ lift k 1 ∧ ∀ p < 2, (lift k 1 - lift (k + 1) 0) * T k p 0 0 < 1 ∧ (psd (size (k + 1) p) fun i j => unit j i - ∑ t ∈ range (i + 1), L k p i t * F k p (dim (k + 1) + t) j) ∧ (psd (dim (k + 1)) fun b c => X (k + 1) p b c - T k p b c - lead k p b * T k p 0 c) ∧ psd (dim (k + 1)) fun b c => X (k + 1) (p + 2) b c - T k (p + 2) b c
  --> hsym : ∀ k < modes + 1, X k 2 0 0 ≤ 1 ∧ ∀ x < 4, ∀ a < dim k, ∀ b < dim k, X k x a b = X k x b a
  --> hstart : ∀ p < 2, size 0 p = 1 ∧ 0 < X 0 p 0 0 ∧ 1 ≤ X 0 p 0 0 * (lift 0 0 - ref 0 - sign p * delta / 2) ∧ -ref 1 - sign p * delta / 2 ≤ X 0 3 (p + 1) (p + 1) ∧ ∀ a < 3, ∀ b < 3, X 0 p a b = X 0 p 0 0 ∧ X 0 2 a b = 1
  --> hlow : 0 ≤ lift modes 0 ∧ lower < ref 0 - lift modes 0 - shift 0 - alpha * const 0 / 2
  --> hup : 0 ≤ surplus ∧ fam modes 1 = 0 ∧ X modes 3 1 1 + surplus * X modes 2 1 1 < 0 ∧ ref 1 - surplus - shift 1 - alpha * const 1 / 2 < upper
  have hω (u) (hu : u < 2) (k) (hk : k < modes) : 0 < om u k := ((hbath u hu).1 k hk).1
  have h00 (k) (A) : bil (dim k) A e0 e0 = A 0 0 := by rw [bil_dot, dot_e0 (dim_pos k), dot_e0 (dim_pos k)]
  have h1 (k) (hk : k ≤ modes) : bil (dim k) (X k 2) e0 e0 ≤ 1 := by rw [h00]; /-> ⊢ X k 2 0 0 ≤ 1 -/ exact (hsym k (by omega)).1
  have key (k) (hk : k ≤ modes) : Low (ref 0) (om 0) (lam 0) k (dim k) (fun p => bil (dim k) (X k p)) (bil (dim k) (X k 2)) (lift k 0) ∧
      Up (ref 1) (om 1) (lam 1) k (fam k) (bil (dim k) (X k 3)) (bil (dim k) (X k 2)) := by
    induction k with
    | zero =>
      --> hk : 0 ≤ modes
      --> ⊢ Low (ref 0) (om 0) (lam 0) 0 (dim 0) (fun p => bil (dim 0) (X 0 p)) (bil (dim 0) (X 0 2)) (lift 0 0) ∧ Up (ref 1) (om 1) (lam 1) 0 (fam 0) (bil (dim 0) (X 0 3)) (bil (dim 0) (X 0 2))
      have hs0 := (hstart 0 (by omega)).1
      --> hs0 : size 0 0 = 1
      have hd : dim 0 = 3 := by rw [dim, hs0, (hstart 1 (by omega)).1]
      have hc (A : ℕ → ℕ → ℝ) (r) (h : ∀ a < 3, ∀ b < 3, A a b = r) (ξ) : bil 3 A ξ ξ = r * (ξ 0 + ξ 1 + ξ 2) ^ 2 := by
        simp [bil_apply, sum_range_succ, h]; /-> ⊢ ξ 0 * r * ξ 0 + ξ 0 * r * ξ 1 + ξ 0 * r * ξ 2 + (ξ 1 * r * ξ 0 + ξ 1 * r * ξ 1 + ξ 1 * r * ξ 2) + (ξ 2 * r * ξ 0 + ξ 2 * r * ξ 1 + ξ 2 * r * ξ 2) = r * (ξ 0 + ξ 1 + ξ 2) ^ 2 -/ ring
      have hN := hc (X 0 2) 1 fun a ha b hb => ((hstart 0 (by omega)).2.2.2.2 a ha b hb).2
      --> hN : ∀ (ξ : Vec), ((bil 3 (X 0 2)) ξ) ξ = 1 * (ξ 0 + ξ 1 + ξ 2) ^ 2
      have hsg (p : ℕ) : (-1 : ℝ) ^ p = sign (p % 2) := by
        rw [neg_one_pow_eq_pow_mod_two]; /-> ⊢ (-1) ^ (p % 2) = sign (p % 2) -/ rcases Nat.mod_two_eq_zero_or_one p with h | h <;> simp [h, Numerics.sign]
      rw [hd]; constructor
      --> ⊢ Low (ref 0) (om 0) (lam 0) 0 3 (fun p => bil 3 (X 0 p)) (bil 3 (X 0 2)) (lift 0 0)
      · refine ⟨LinearMap.pi fun _ => LinearMap.proj 0, fun K x _ ξ => ⟨?_, fun p => ?_⟩⟩
        --> K : ℕ;  x : Fn (Fin 0);  x✝ : Bd K x;  ξ : Vec
        --> ⊢ 2 * ((dot 3) ξ) ((LinearMap.pi fun x => LinearMap.proj 0) x) ≤ ip x x + ((bil 3 (X 0 2)) ξ) ξ
        · simp only [hN, ip_zero, dot_apply, sum_range_succ, sum_range_zero, LinearMap.pi_apply, LinearMap.proj_apply]
          --> ⊢ 2 * (0 + ξ 0 * x 0 + ξ 1 * x 0 + ξ 2 * x 0) ≤ x 0 ^ 2 + 1 * (ξ 0 + ξ 1 + ξ 2) ^ 2
          nlinarith [sq_nonneg (ξ 0 + ξ 1 + ξ 2 - x 0)]
        --> K : ℕ;  x : Fn (Fin 0);  x✝ : Bd K x;  ξ : Vec;  p : ℕ
        --> ⊢ 2 * ((dot 3) ξ) ((LinearMap.pi fun x => LinearMap.proj 0) x) ≤ eK (ref 0) (om 0) (lam 0) p x + lift 0 0 * (LinearMap.pi fun x => LinearMap.proj 0) x 0 ^ 2 + (((fun p => bil 3 (X 0 p)) (p % 2)) ξ) ξ
        obtain ⟨-, h2, h3, -, h4⟩ := hstart (p % 2) (by omega)
        --> h2 : 0 < X 0 (p % 2) 0 0;  h3 : 1 ≤ X 0 (p % 2) 0 0 * (lift 0 0 - ref 0 - sign (p % 2) * delta / 2)
        --> h4 : ∀ a < 3, ∀ b < 3, X 0 (p % 2) a b = X 0 (p % 2) 0 0 ∧ X 0 2 a b = 1
        simp only [hc _ _ fun a ha b hb => (h4 a ha b hb).1, eK_zero, hsg, ← params.1, dot_apply, sum_range_succ, sum_range_zero,
          LinearMap.pi_apply, LinearMap.proj_apply]
        --> ⊢ 2 * (0 + ξ 0 * x 0 + ξ 1 * x 0 + ξ 2 * x 0) ≤ (-(delta / 2) * sign (p % 2) - ref 0) * x 0 ^ 2 + lift 0 0 * x 0 ^ 2 + X 0 (p % 2) 0 0 * (ξ 0 + ξ 1 + ξ 2) ^ 2
        refine le_of_mul_le_mul_left ?_ h2
        --> ⊢ X 0 (p % 2) 0 0 * (2 * …) ≤ X 0 (p % 2) 0 0 * (… + …)
        linarith [sq_nonneg (X 0 (p % 2) 0 0 * (ξ 0 + ξ 1 + ξ 2) - x 0), mul_le_mul_of_nonneg_left h3 (sq_nonneg (x 0))]
      --> ⊢ Up (ref 1) (om 1) (lam 1) 0 (fam 0) (bil 3 (X 0 3)) (bil 3 (X 0 2))
      · obtain ⟨v, hv⟩ : ∃ v : Vec →ₗ[ℝ] Fn (Fin 0), ∀ ξ c, v ξ c = ξ 0 + ξ 1 + ξ 2 :=
          ⟨LinearMap.pi fun _ => dot 3 1, fun ξ c => by simp [dot_apply, sum_range_succ]⟩
        refine ⟨v, 1, fun ξ =>
          ⟨fun c hc => by simp [deg] at hc, by rw [hN, ip_zero, one_mul, hv], fun p hξ => ?_⟩⟩
        --> ξ : Vec;  p : ℕ;  hξ : ∀ (a : ℕ), fam 0 a ≠ p % 2 → ξ a = 0
        --> ⊢ eK (ref 1) (om 1) (lam 1) p (v ξ) ≤ ((bil 3 (X 0 3)) ξ) ξ
        have h3 := (hstart (p % 2) (by omega)).2.2.2.1
        --> h3 : -ref 1 - sign (p % 2) * delta / 2 ≤ X 0 3 (p % 2 + 1) (p % 2 + 1)
        have x0 := hξ 0; have x1 := hξ 1; have x2 := hξ 2
        --> x0 : fam 0 0 ≠ p % 2 → ξ 0 = 0;  x1 : fam 0 1 ≠ p % 2 → ξ 1 = 0;  x2 : fam 0 2 ≠ p % 2 → ξ 2 = 0
        rw [eK_zero, hsg, ← params.1, hv]
        --> ⊢ (-(delta / 2) * sign (p % 2) - ref 1) * (ξ 0 + ξ 1 + ξ 2) ^ 2 ≤ ((bil 3 (X 0 3)) ξ) ξ
        rcases Nat.mod_two_eq_zero_or_one p with h | h <;> simp [h, fam, hs0] at x0 x1 x2 <;> rw [h] at h3
        --> h3 : -ref 1 - sign 0 * delta / 2 ≤ X 0 3 (0 + 1) (0 + 1);  h : p % 2 = 0;  x0 : ξ 0 = 0;  x1 : True
        --> x2 : ξ 2 = 0
        · simp [h, bil_apply, sum_range_succ, x0, x2]; /-> ⊢ (-(delta / 2 * sign 0) - ref 1) * ξ 1 ^ 2 ≤ ξ 1 * X 0 3 1 1 * ξ 1 -/ linarith [mul_le_mul_of_nonneg_left h3 (sq_nonneg (ξ 1))]
        --> h3 : -ref 1 - sign 1 * delta / 2 ≤ X 0 3 (1 + 1) (1 + 1);  h : p % 2 = 1;  x0 : ξ 0 = 0;  x1 : ξ 1 = 0
        --> x2 : True
        · simp [h, bil_apply, sum_range_succ, x0, x1]; /-> ⊢ (-(delta / 2 * sign 1) - ref 1) * ξ 2 ^ 2 ≤ ξ 2 * X 0 3 2 2 * ξ 2 -/ linarith [mul_le_mul_of_nonneg_left h3 (sq_nonneg (ξ 2))]
    | succ k ih =>
      --> ih : k ≤ modes → Low (ref 0) (om 0) (lam 0) k (dim k) (fun p => bil (dim k) (X k p)) (bil (dim k) (X k 2)) (lift k 0) ∧ Up (ref 1) (om 1) (lam 1) k (fam k) (bil (dim k) (X k 3)) (bil (dim k) (X k 2))
      --> hk : k + 1 ≤ modes
      --> ⊢ Low (ref 0) (om 0) (lam 0) (k + 1) (dim (k + 1)) (fun p => bil (dim (k + 1)) (X (k + 1) p)) (bil (dim (k + 1)) (X (k + 1) 2)) (lift (k + 1) 0) ∧ Up (ref 1) (om 1) (lam 1) (k + 1) (fam (k + 1)) (bil (dim (k + 1)) (X (k + 1) 3)) (bil (dim (k + 1)) (X (k + 1) 2))
      obtain ⟨hL, hU⟩ := ih (by omega)
      --> hL : Low (ref 0) (om 0) (lam 0) k (dim k) (fun p => bil (dim k) (X k p)) (bil (dim k) (X k 2)) (lift k 0)
      --> hU : Up (ref 1) (om 1) (lam 1) k (fam k) (bil (dim k) (X k 3)) (bil (dim k) (X k 2))
      obtain ⟨s⟩ := hsite k hk
      --> s : Site k (X k) (T k) (L k) (F k)
      have h : Shape k := hshape k hk
      have hs : Symm k (X k) := (hsym k (by omega)).2
      obtain ⟨p1, p2⟩ := hpsd k hk
      --> p1 : lift (k + 1) 0 ≤ lift k 1
      --> p2 : ∀ p < 2, (lift k 1 - lift (k + 1) 0) * T k p 0 0 < 1 ∧ (psd (size (k + 1) p) fun i j => unit j i - ∑ t ∈ range (i + 1), L k p i t * F k p (dim (k + 1) + t) j) ∧ (psd (dim (k + 1)) fun b c => X (k + 1) p b c - T k p b c - lead k p b * T k p 0 c) ∧ psd (dim (k + 1)) fun b c => X (k + 1) (p + 2) b c - T k (p + 2) b c
      have hle (p) (hp : p < 2) (ξ) : bil (dim (k + 1)) (T k (p + 2)) ξ ξ ≤ bil (dim (k + 1)) (X (k + 1) (p + 2)) ξ ξ := by
        have := (psd_iff _ _).1 (p2 p hp).2.2.2 ξ
        --> this : 0 ≤ ((bil (dim (k + 1)) fun b c => X (k + 1) (p + 2) b c - T k (p + 2) b c) ξ) ξ
        rwa [bil_sub, sub_nonneg] at this
      have hN (ξ) := (s.gram h hs ξ).ge.trans (hle 0 (by omega) ξ)
      --> hN : ∀ (ξ : Vec), ((FF k (X k) 2) ((comb (dim (k + 1)) (VV k)) ξ)) ((comb (dim (k + 1)) (VV k)) ξ) ≤ ((bil (dim (k + 1)) (X (k + 1) (0 + 2))) ξ) ξ
      constructor
      --> ⊢ Low (ref 0) (om 0) (lam 0) (k + 1) (dim (k + 1)) (fun p => bil (dim (k + 1)) (X (k + 1) p)) (bil (dim (k + 1)) (X (k + 1) 2)) (lift (k + 1) 0)
      · refine Low.lower (G := fun p => bil (dim (k + 1)) (T k p)) (hL.step (V := VV k) (hω 0 (by omega) k hk) (dim_pos k)
          (hs.form (by omega)) (h1 k (by omega)) h.top (fun n => ?_) (gap_facts h (hω 0 (by omega) k hk) (hgap k hk)) hN fun p hp ξ => ?_)
          (dim_pos _) p1 (fun p hp => by rw [h00]; exact (p2 p hp).1) fun p hp ξ => ?_
        --> n : ℕ  ⊢ VV k 0 n = coh k n • e0
        · rcases h.segs (dim_pos _) n with h2 | h2
          --> h2 : seg k 0 n = 0
          · simp [VV, coh, h2, h.zero, total, h.2.1]
          --> h2 : seg k 0 n < nseg k ∧ sfam k (seg k 0 n) = if fam (k + 1) 0 = 2 then 2 else (fam (k + 1) 0 + n) % 2
          · exact h.first h2.1 (h2.2.trans (if_pos (fam_two.2 rfl)))
        --> p : ℕ;  hp : p < 2;  ξ : Vec
        --> ⊢ ∃ w U, (∀ (n : ℕ), lev k ≤ n → w n = 0) ∧ U = (hm (om 0 k) (lam 0 k)) w + (km (lev k + 1) (bil (dim k) (X k 2)) (lift k 0) (lift k 1) (coh k)) w ∧ ((BS (lev k + 1) fun m => bil (dim k) (X k ((p + m) % 2))) ((comb (dim (k + 1)) (VV k)) ξ - U)) ((comb (dim (k + 1)) (VV k)) ξ - U) + ((BS (lev k + 1) fun x => bil (dim k) (X k 2)) U) w ≤ ((bil (dim (k + 1)) (T k p)) ξ) ξ
        · obtain ⟨w, hw, he⟩ := s.inverse h hs hp (p2 p hp).2.1 ξ
          --> w : Sq;  hw : ∀ (n : ℕ), lev k ≤ n → w n = 0
          --> he : ((FF k (X k) p) ((comb (dim (k + 1)) (VV k)) ξ - (UU k (X k)) w)) ((comb (dim (k + 1)) (VV k)) ξ - (UU k (X k)) w) + ((FF k (X k) 2) ((UU k (X k)) w)) w ≤ ((bil (dim (k + 1)) (T k p)) ξ) ξ
          exact ⟨w, UU k (X k) w, hw, rfl, by simpa only [FF, hp, if_true, lt_irrefl, if_false] using he⟩
        --> p : ℕ;  hp : p < 2;  ξ : Vec
        --> ⊢ ((bil (dim (k + 1)) (T k p)) ξ) ξ + (lift k 1 - lift (k + 1) 0) / (1 - (lift k 1 - lift (k + 1) 0) * ((bil (dim (k + 1)) (T k p)) e0) e0) * ((((bil (dim (k + 1)) (T k p)) e0) ξ + ((bil (dim (k + 1)) (T k p)) ξ) e0) / 2) ^ 2 ≤ ((bil (dim (k + 1)) (X (k + 1) p)) ξ) ξ
        · have h2 := (psd_iff _ _).1 (p2 p hp).2.2.1 ξ
          --> h2 : 0 ≤ ((bil (dim (k + 1)) fun b c => X (k + 1) p b c - T k p b c - lead k p b * T k p 0 c) ξ) ξ
          rw [bil_sub, bil_sub, sub_sub, sub_nonneg] at h2
          --> h2 : ((bil (dim (k + 1)) (T k p)) ξ) ξ + ((bil (dim (k + 1)) fun b c => lead k p b * T k p 0 c) ξ) ξ ≤ ((bil (dim (k + 1)) (X (k + 1) p)) ξ) ξ
          refine le_trans (le_of_eq ?_) h2
          --> ⊢ … = ((bil (dim (k + 1)) (T k p)) ξ) ξ + ((bil (dim (k + 1)) fun b c => lead k p b * T k p 0 c) ξ) ξ
          have h3 (a) : T k p a 0 = T k p 0 a := by
            rw [s.eqT h hs hp, s.eqT h hs hp, hs.seq (x := p) (by omega)]; /-> ⊢ ((FF k (X k) p) (VV k 0)) (VV k a) - ∑ j ∈ range (size (k + 1) p), 1 * F k p a j * F k p 0 j = ((FF k (X k) p) (VV k 0)) (VV k a) - ∑ j ∈ range (size (k + 1) p), 1 * F k p 0 j * F k p a j -/ simp only [one_mul, mul_comm (F k p a _)]
          congr 1
          --> ⊢ (lift k 1 - lift (k + 1) 0) / (1 - (lift k 1 - lift (k + 1) 0) * ((bil (dim (k + 1)) (T k p)) e0) e0) * ((((bil (dim (k + 1)) (T k p)) e0) ξ + ((bil (dim (k + 1)) (T k p)) ξ) e0) / 2) ^ 2 = ((bil (dim (k + 1)) fun b c => lead k p b * T k p 0 c) ξ) ξ
          trans bil (dim (k + 1)) (fun b c => boost k (T k p 0 0) * T k p 0 b * T k p 0 c) ξ ξ
          --> ⊢ … = ((bil (dim (k + 1)) fun b c => boost k (T k p 0 0) * T k p 0 b * T k p 0 c) ξ) ξ
          · rw [bil_one, h00, bil_dot, bil_dot, boost]; simp only [dot_e0 (dim_pos _), h3]
            --> ⊢ (lift k 1 - lift (k + 1) 0) / (1 - (lift k 1 - lift (k + 1) 0) * T k p 0 0) * ((((dot (dim (k + 1))) ξ) (T k p 0) + ((dot (dim (k + 1))) ξ) fun a => T k p 0 a) / 2) ^ 2 = (lift k 1 - lift (k + 1) 0) / (1 - (lift k 1 - lift (k + 1) 0) * T k p 0 0) * ((dot (dim (k + 1))) (T k p 0)) ξ * ((dot (dim (k + 1))) (T k p 0)) ξ
            simp only [dot_apply, mul_comm (ξ _)]; /-> ⊢ … * ((∑ x ∈ range (dim (k + 1)), T k p 0 x * ξ x + ∑ x ∈ range (dim (k + 1)), T k p 0 x * ξ x) / 2) ^ 2 = (… * ∑ i ∈ range (dim (k + 1)), T k p 0 i * ξ i) * ∑ i ∈ range (dim (k + 1)), T k p 0 i * ξ i -/ ring
          --> ⊢ ((bil (dim (k + 1)) fun b c => boost k (T k p 0 0) * T k p 0 b * T k p 0 c) ξ) ξ = …
          · rw [bil_apply, bil_apply]
            --> ⊢ ∑ i ∈ range (dim (k + 1)), ∑ j ∈ range (dim (k + 1)), ξ i * (boost k (T k p 0 0) * T k p 0 i * T k p 0 j) * ξ j = ∑ i ∈ range (dim (k + 1)), ∑ j ∈ range (dim (k + 1)), ξ i * (lead k p i * T k p 0 j) * ξ j
            exact sum_congr rfl fun b hb => by rw [lead, if_pos (mem_range.1 hb)]
      --> ⊢ Up (ref 1) (om 1) (lam 1) (k + 1) (fam (k + 1)) (bil (dim (k + 1)) (X (k + 1) 3)) (bil (dim (k + 1)) (X (k + 1) 2))
      · refine hU.step (comb (dim (k + 1)) (VV k)) (hω 1 (by omega) k hk) (fun n hn => comb_zero (h.top n hn)) hN
          fun p ξ hξ => ⟨fun n a ha => ?_, (s.energy h hs hξ).ge.trans (hle 1 (by omega) ξ)⟩
        --> p : ℕ;  ξ : Vec;  hξ : ∀ (a : ℕ), fam (k + 1) a ≠ p % 2 → ξ a = 0;  n a : ℕ
        --> ha : fam k a ≠ (p + n) % 2  ⊢ (comb (dim (k + 1)) (VV k)) ξ n a = 0
        simp only [comb_apply, Finset.sum_apply, Pi.smul_apply]
        --> ⊢ ∑ x ∈ range (dim (k + 1)), ξ x • VV k x n a = 0
        refine sum_eq_zero fun b hb => ?_
        --> b : ℕ;  hb : b ∈ range (dim (k + 1))  ⊢ ξ b • VV k b n a = 0
        by_cases hf : fam (k + 1) b = p % 2
        swap; /-> hf : ¬fam (k + 1) b = p % 2 -/ simp [hξ b hf]
        --> hf : fam (k + 1) b = p % 2
        rcases h.segs (mem_range.1 hb) n with h2 | h2
        --> h2 : seg k b n = 0
        · simp [VV, h2, h.zero]
        --> h2 : seg k b n < nseg k ∧ sfam k (seg k b n) = if fam (k + 1) b = 2 then 2 else (fam (k + 1) b + n) % 2
        · rw [VV, h.supp h2.1 (by rw [h2.2, if_neg (by omega)]; omega), smul_zero]
  obtain ⟨hL, v, K, hv⟩ := key modes le_rfl
  --> hL : Low (ref 0) (om 0) (lam 0) modes (dim modes) (fun p => bil (dim modes) (X modes p)) (bil (dim modes) (X modes 2)) (lift modes 0)
  --> v : Vec →ₗ[ℝ] Fn (Fin modes);  K : ℕ
  --> hv : ∀ (ξ : Vec), Bd K (v ξ) ∧ ip (v ξ) (v ξ) ≤ ((bil (dim modes) (X modes 2)) ξ) ξ ∧ ∀ (p : ℕ), (∀ (a : ℕ), fam modes a ≠ p % 2 → ξ a = 0) → eK (ref 1) (om 1) (lam 1) p (v ξ) ≤ ((bil (dim modes) (X modes 3)) ξ) ξ
  refine ⟨lower_of (hbath 0 (by omega)) (hL.final (dim_pos _) (h1 _ le_rfl) hlow.1) hlow.2, ?_⟩
  --> ⊢ ¬Claim upper
  obtain ⟨v1, v2, v3⟩ := hv fun a => unit a 1
  --> v1 : Bd K (v fun a => unit a 1)
  --> v2 : ip (v fun a => unit a 1) (v fun a => unit a 1) ≤ ((bil (dim modes) (X modes 2)) fun a => unit a 1) fun a => unit a 1
  --> v3 : ∀ (p : ℕ), (∀ (a : ℕ), fam modes a ≠ p % 2 → unit a 1 = 0) → eK (ref 1) (om 1) (lam 1) p (v fun a => unit a 1) ≤ ((bil (dim modes) (X modes 3)) fun a => unit a 1) fun a => unit a 1
  have v4 := v3 0 fun a ha => if_neg fun e => ha (by rw [e]; /-> a : ℕ;  ha : fam modes a ≠ 0 % 2;  e : a = 1  ⊢ fam modes 1 = 0 % 2 -/ exact hup.2.1)
  --> v4 : eK (ref 1) (om 1) (lam 1) 0 (v fun a => unit a 1) ≤ ((bil (dim modes) (X modes 3)) fun a => unit a 1) fun a => unit a 1
  have hd : 1 < dim modes := by
    have := hup.2.1
    --> this : fam modes 1 = 0
    simp [fam] at this; unfold dim; /-> this : ¬size modes 0 = 0  ⊢ 1 < 1 + size modes 0 + size modes 1 -/ omega
  rw [bil_dot, dot_unit hd, dot_unit hd] at v2 v4
  --> v2 : ip (v fun a => unit a 1) (v fun a => unit a 1) ≤ X modes 2 1 1
  --> v4 : eK (ref 1) (om 1) (lam 1) 0 (v fun a => unit a 1) ≤ X modes 3 1 1
  exact upper_of (hbath 1 (by omega)) v1 (p := 0) (δ := surplus) (by linarith [hup.2.2.1, mul_le_mul_of_nonneg_left v2 hup.1]) hup.2.2.2

end
end SB

namespace SB
open Numerics
lemma site0 : Nonempty (Site 0 (X 0) (T 0) (L 0) (F 0)) := by
  rw [show X 0 = X0 by funext x a b; simp only [X, Nat.reduceLT, ↓reduceIte], show T 0 = T0 by funext x a b; simp only [T, Nat.reduceLT, ↓reduceIte], show L 0 = L0 by funext x a b; simp only [L, Nat.reduceLT, ↓reduceIte], show F 0 = F0 by funext x a b; /-> x a b : ℕ  ⊢ F 0 x a b = F0 x a b -/ simp only [F, Nat.reduceLT, ↓reduceIte]]
  --> ⊢ Nonempty (Site 0 X0 T0 L0 F0)
  exact ⟨⟨D0, Y0, B0, C0, M0, N0, K0, O0, P0, Q0, A0, S0, by delta D0; intros; with_reducible rfl, by delta Y0; intros; with_reducible rfl, by delta B0; intros; with_reducible rfl, by delta C0; intros; with_reducible rfl, by delta M0; intros; with_reducible rfl, by delta N0; intros; with_reducible rfl, by delta K0; intros; with_reducible rfl, by delta O0; intros; with_reducible rfl, by delta P0; intros; with_reducible rfl, by delta Q0; intros; with_reducible rfl, by delta A0; intros; with_reducible rfl, by delta F0; intros; with_reducible rfl, by delta S0; intros; with_reducible rfl, by delta T0; intros; /-> x✝ b✝ c✝ : ℕ  ⊢ (long) -/ with_reducible rfl⟩⟩

-- Left out here: 95 repetitive declarations (site1, site2, site3, …, site95).
lemma sites : ∀ k < modes, Nonempty (Site k (X k) (T k) (L k) (F k)) := by
  unfold modes
  refine (Nat.forall_lt_succ_right (n := 95)).2 ⟨?_, site95⟩
  refine (Nat.forall_lt_succ_right (n := 94)).2 ⟨?_, site94⟩
  refine (Nat.forall_lt_succ_right (n := 93)).2 ⟨?_, site93⟩
  refine (Nat.forall_lt_succ_right (n := 92)).2 ⟨?_, site92⟩
  refine (Nat.forall_lt_succ_right (n := 91)).2 ⟨?_, site91⟩
  refine (Nat.forall_lt_succ_right (n := 90)).2 ⟨?_, site90⟩
  … (89 more lines like those above)
  refine (Nat.forall_lt_succ_right (n := 0)).2 ⟨?_, site0⟩
  exact fun _ h => absurd h (Nat.not_lt_zero _)
end SB

theorem main : Facts → Claim (-0.2735929568366801740625292637730808697983698) ∧ ¬Claim (-0.2735929568366801740625292637730808697963504) :=
  fun F => SB.sparse SB.sites F
```
